# Pekar's polaron, bound to an impurity: bounds proved in Lean

## Problem

I want a rigorous lower bound on the energy of a strongly coupled polaron that is bound to a charged impurity, as in Pekar's model of a colour centre. The electron polarises the ionic crystal around it, and is attracted both by that polarisation and by the impurity. In the limit of strong coupling, its energy is the minimum of Pekar's functional

E[ψ] = ∫|∇ψ|² − β ∫ψ(x)²/|x| − ∬ψ(x)²ψ(y)²/|x − y|

over all real, normalised ψ in three dimensions, spherical or not. The unit of energy is α²ħω, where α is Fröhlich's coupling constant and ω is the frequency of the optical phonons. The impurity has the strength β = 0.25. The known minimum, from my own finite-element calculation, is -0.202837662326.

Please give a proof that a person could check by hand: a chain of explicit inequalities, with no large matrices, tables or grids. I want the tightest bound that such a proof can give.

## Result

The exact value is between -0.2028376623258146076844502424364996229958 and -0.2028376623258146076844502424364996209479. The bounds differ by 1.0e-35 of the size of the lower one. The known value quoted above is only approximate. The proof may go beyond the method asked for, which alone could give a much weaker bound.

## The claim in Lean 4

```lean
import Mathlib

open MeasureTheory

abbrev Space := EuclideanSpace ℝ (Fin 3)

/-- The strength of the impurity's Coulomb attraction. -/
noncomputable def impurity : ℝ := 0.25

/-- The square of the gradient of `ψ` at `x`. -/
noncomputable def gradSq (ψ : Space → ℝ) (x : Space) : ℝ :=
  ∑ k, fderiv ℝ ψ x (EuclideanSpace.single k 1) ^ 2

/-- Pekar's energy of an electron in the state `ψ`, with the polarisation that it induces. -/
noncomputable def energy (ψ : Space → ℝ) : ℝ :=
  (∫ x, gradSq ψ x) - impurity * (∫ x, ψ x ^ 2 / ‖x‖) - ∫ x, ∫ y, ψ x ^ 2 * ψ y ^ 2 / ‖x - y‖

/-- Every normalised state has energy at least `bound`. -/
def Claim (bound : ℝ) : Prop :=
  ∀ ψ : Space → ℝ, ContDiff ℝ (⊤ : ℕ∞) ψ → HasCompactSupport ψ → ∫ x, ψ x ^ 2 = 1 →
    bound ≤ energy ψ
```

## Numerical facts

These assertions were checked in ball arithmetic. The proof assumes them, as the proposition `Facts` about exact real numbers, with their definitions in the namespace `Numerics`. A body of `...` stands for an array in the certificate.

```python
# The arithmetic for the inequality   E[psi] - gap <= minimum <= E[psi]   (see solver/README.md).
# Everything is a polynomial in z = exp(-h r), multiplied out and integrated term by term.
# Each @table only caches the coefficients of one such polynomial. No data file is read.
bits = 1024
beta = 0.25

# ---- The trial function: psi is proportional to z^J times the sum of b(k) Jacobi_k^(2J,0)(1 - 2z).
h = 0.063642
J = 11
n = 50
def b(k: Nat) -> Real:
    return (
        10000000000000000000000 if k == 0 else
         3557473694298945769929 if k == 1 else
          291377582260259185971 if k == 2 else
         -111238488961477288388 if k == 3 else
           16152035644216371789 if k == 4 else
            5447704169909146708 if k == 5 else
           … (43 more lines like those above)
                             43 if k == 49 else
        0)

# ---- A rough reciprocal of psi: q is the sum of w(k) z^(k - J). Positive weights make log q convex.
L = 20
def w(k: Nat) -> Real:
    return 0.123 if k == 0 else 0.288 if k == 1 else 0.619 if k == 5 else 0.982 if k == 13 else 0.207 if k == 19 else 0
t = 0.056  # The free constant in |2 f f'| <= t f^2 + f'^2 / t.
assert 0 < h and 0 < J and 0 < t and 0 < L and 0 < w(0) and all(0 <= w(k) for k in range(L))

# ---- Elementary integrals.
def I(j: Nat, x: Real) -> Real:  # The integral of r^j exp(-x r) over r > 0.
    return factorial(j) / x ** (j + 1)
def a(k: Nat) -> Real:  # The decay rates in psi.
    return h * (real(J) + k)
def s(k: Nat) -> Real:  # The decay rates in psi^2.
    return h * (2 * real(J) + k)
def tail(i: Nat, j: Nat, k: Nat) -> Real:  # The r^j term of the integral of r^i exp(-s(k) r) from r to infinity.
    return factorial(i) / factorial(j) / s(k) ** (i + 1 - j) if j <= i else 0

# ---- psi is the sum of c(i) z^(J + i), normalised so that r^2 psi^2 has integral 1.
@table(n)
def p(i: Nat) -> Real:
    return (-1) ** i * sum(b(k) * choose(k, i) * choose(2 * J + k + i, k) for k in range(n))
norm = sum(p(k) * p(l) * I(2, a(k) + a(l)) for k in range(n) for l in range(n))
assert 0 < norm
def c(i: Nat) -> Real:
    return p(i) / sqrt(norm)

# ---- Coefficients of r^j z^(2J + k).
M = 2 * J + 4 * n
@table(2 * n)
def density(k: Nat) -> Real:  # psi^2
    return sum(c(i) * c(k - i) if i <= k and k - i < n else 0 for i in range(n))
def bend(k: Nat) -> Real:  # psi'^2 - psi psi''
    return sum(c(i) * c(k - i) * a(k - i) * (a(i) - a(k - i)) if i <= k and k - i < n else 0 for i in range(n))
def outside(j: Nat, k: Nat) -> Real:  # 1 - m, the charge outside the radius r
    return density(k) * tail(2, j, k)
@table(3, M)
def force(j: Nat, k: Nat) -> Real:  # (beta + 2m) psi^2
    return ((beta + 2) * density(k) if j == 0 and k < 2 * n else 0) - 2 * sum(
        density(i) * outside(j, k - (2 * J + i)) if 2 * J + i <= k and k - (2 * J + i) < 2 * n else 0
        for i in range(2 * n))
def pressure(j: Nat, k: Nat) -> Real:  # P, the integral of the force from r to infinity
    return sum(force(i, k) * tail(i, j, k) for i in range(3))
def res(j: Nat, k: Nat) -> Real:  # R = P - psi^2 - r^2 (psi'^2 - psi psi'')
    return pressure(j, k) - (density(k) if j == 0 and k < 2 * n else 0) - (bend(k) if j == 2 else 0)

# ---- The trial energy.
kinetic = sum(a(k) * c(k) * (a(l) * c(l)) * I(2, a(k) + a(l)) for k in range(n) for l in range(n))
potential = sum(force(j, k) * I(j + 1, s(k)) for j in range(3) for k in range(M))

# ---- psi q = v(0) + f, where f^2 <= theta^2 = f(0)^2 / 2 + the integral of (t f^2 + f'^2 / t) / 2.
def v(k: Nat) -> Real:
    return sum(w(i) * c(k - i) if i <= k and k - i < n else 0 for i in range(L))
def e(k: Nat) -> Real:
    return h * (1 + real(k))
theta = sqrt((sum(v(k + 1) for k in range(L + n)) ** 2 + sum(
    v(k + 1) * v(l + 1) * (t + e(k) * e(l) / t) * I(0, e(k) + e(l)) for k in range(L + n) for l in range(L + n))) / 2)
low = v(0) - theta
assert 0 < show(low) and show(v(0) + theta) <= 1

# ---- gap = the integral of (q R)^2 / (2 low^4).
@table(3, L + M)
def qres(j: Nat, k: Nat) -> Real:  # The coefficient of r^j z^(J + k) in q R.
    return sum(w(i) * res(j, k - i) if i <= k and k - i < M else 0 for i in range(L))
gap = sum(qres(i, k) * qres(j, l) * I(i + j, a(k) + a(l))
          for i in range(3) for j in range(3) for k in range(L + M) for l in range(L + M)) / (2 * low ** 4)

assert -0.2028376623258146076844502424364996229958 <= kinetic - potential - show(gap)
assert show(kinetic - potential) < -0.2028376623258146076844502424364996209479
```

The calls to `show` printed:

```text
[0.9142575198548877763180263 +/- 5.48e-27]
[0.9963747254196298797966193 +/- 2.24e-26]
[2.047867253423144306696906e-36 +/- 8.95e-62]
[-0.2028376623258146076844502 +/- 4.25e-26]
```

## Proof

Comments that start with `-->` or `/->` are Lean's own output: what is new in the first goal and its hypotheses before the next tactic, apart from very long entries. In them, … is a subterm that hasn't changed since that goal or hypothesis was last shown.

```lean
/-! ## Step 1a. Reflections: every state can be replaced by a spherical one -/

open Set Filter Topology Metric

noncomputable section
namespace Pekar

/-- A reflection `σ` in the plane `ℓ = 0`, with the origin on the side `ℓ > 0`. -/
structure Mirror where
  σ : Space → Space
  ℓ : Space → ℝ
  odd : ∀ x, ℓ (σ x) = -ℓ x
  dist_sq : ∀ x y, ‖σ x - y‖ ^ 2 = ‖x - y‖ ^ 2 + ℓ x * ℓ y
  pos : 0 < ℓ 0
  pres : MeasurePreserving σ

lemma exists_mirror {a b : Space} (h : ‖a‖ < ‖b‖) : ∃ M : Mirror, M.σ a = b ∧ 0 ≤ M.ℓ a := by
  have hd : 0 < ‖b - a‖ := norm_pos_iff.2 (sub_ne_zero.2 fun e => by simp [e] at h)
  obtain ⟨d, e, d0, he, rfl⟩ : ∃ (d : ℝ) (e : Space), 0 < d ∧ ‖e‖ = 1 ∧ b = a + d • e :=
    ⟨‖b - a‖, ‖b - a‖⁻¹ • (b - a), hd, by simp [norm_smul, hd.ne'], by simp [smul_smul, hd.ne']⟩
  --> ⊢ ∃ M, M.σ a = a + d • e ∧ 0 ≤ M.ℓ a
  have hee : inner ℝ e e = 1 := by simp [he]
  have hn (x : Space) (t : ℝ) : ‖x + t • e‖ ^ 2 = ‖x‖ ^ 2 + 2 * t * inner ℝ e x + t ^ 2 := by
    rw [norm_add_sq_real, inner_smul_right, norm_smul, he, real_inner_comm]; simp; /-> ⊢ 2 * (t * inner ℝ e x) = 2 * t * inner ℝ e x -/ ring
  refine ⟨⟨fun x => x + (d + 2 * inner ℝ e a - 2 * inner ℝ e x) • e,
    fun x => d + 2 * inner ℝ e a - 2 * inner ℝ e x, fun x => ?_, fun x y => ?_, ?_, ?_⟩, by simp, by simp [d0.le]⟩
  --> x : Space
  --> ⊢ d + 2 * inner ℝ e a - 2 * inner ℝ e (x + (d + 2 * inner ℝ e a - 2 * inner ℝ e x) • e) = -(d + 2 * inner ℝ e a - 2 * inner ℝ e x)
  · simp only [inner_add_right, inner_smul_right, hee]; /-> ⊢ d + 2 * inner ℝ e a - 2 * (inner ℝ e x + … * 1) = … -/ ring
  --> x y : Space
  --> ⊢ ‖x + (d + 2 * inner ℝ e a - 2 * inner ℝ e x) • e - y‖ ^ 2 = ‖x - y‖ ^ 2 + (d + 2 * inner ℝ e a - 2 * inner ℝ e x) * (d + 2 * inner ℝ e a - 2 * inner ℝ e y)
  · rw [add_sub_right_comm, hn, inner_sub_right]; /-> ⊢ ‖x - y‖ ^ 2 + 2 * … * (inner ℝ e x - inner ℝ e y) + … ^ 2 = ‖x - y‖ ^ 2 + (d + 2 * inner ℝ e a - 2 * inner ℝ e x) * … -/ ring
  --> ⊢ 0 < d + 2 * inner ℝ e a - 2 * inner ℝ e 0
  · have := hn a d
    --> this : ‖a + d • e‖ ^ 2 = ‖a‖ ^ 2 + 2 * d * inner ℝ e a + d ^ 2
    have h2 := pow_lt_pow_left₀ h (norm_nonneg _) two_ne_zero
    --> h2 : ‖a‖ ^ 2 < ‖a + d • e‖ ^ 2
    rw [inner_zero_right]; /-> ⊢ 0 < d + 2 * inner ℝ e a - 2 * 0 -/ nlinarith
  --> ⊢ MeasurePreserving (fun x => x + (d + 2 * inner ℝ e a - 2 * inner ℝ e x) • e) volume volume
  · refine Eq.subst (motive := fun s : Space → Space => MeasurePreserving s) ?_
      ((measurePreserving_add_right volume ((d + 2 * inner ℝ e a) • e)).comp ((ℝ ∙ e)ᗮ.reflection).measurePreserving)
    --> ⊢ (fun x => x + (d + 2 * inner ℝ e a) • e) ∘ ⇑(ℝ ∙ e)ᗮ.reflection = fun x => …
    funext x
    --> x : Space  ⊢ (… ∘ ⇑(ℝ ∙ e)ᗮ.reflection) x = …
    simp only [Function.comp, Submodule.reflection_orthogonal_apply, Submodule.reflection_singleton_apply, he]
    --> ⊢ -(2 • (inner ℝ e x / ↑1 ^ 2) • e - x) + (d + 2 * inner ℝ e a) • e = …
    simp only [RCLike.ofReal_real_eq_id, id]
    --> ⊢ -(2 • (inner ℝ e x / 1 ^ 2) • e - x) + (d + 2 * inner ℝ e a) • e = …
    module

def one (w φ : ℝ → ℝ) (f : Space → ℝ) (x : Space) : ℝ := w ‖x‖ * φ (f x)
def two (k : ℝ → ℝ) (φ : ℝ → ℝ → ℝ) (f : Space → ℝ) (p : Space × Space) : ℝ :=
  k ‖p.1 - p.2‖ * φ (f p.1) (f p.2)

lemma symmetrise {X : Type} [MeasureSpace X] {s : X → X} (hs : MeasurePreserving s) {F : X → ℝ}
    (hF : Integrable F) : Integrable (fun x => F x + F (s x)) ∧ ∫ x, (F x + F (s x)) = 2 * ∫ x, F x := by
  have h : Integrable (fun x => F (s x)) := hs.integrable_comp_of_integrable hF
  refine ⟨hF.add h, ?_⟩
  --> ⊢ ∫ (x : X), F x + F (s x) = 2 * ∫ (x : X), F x
  rw [integral_add hF h, ← integral_map hs.aemeasurable (by rw [hs.map_eq]; exact hF.1), hs.map_eq]; /-> ⊢ (∫ (a : X), F a) + ∫ (y : X), F y = 2 * ∫ (x : X), F x -/ ring

namespace Mirror
variable (M : Mirror) {f : Space → ℝ} {x y : Space}

@[simp] lemma inv (x) : M.σ (M.σ x) = x := by
  have := M.dist_sq (M.σ x) x
  --> this : ‖M.σ (M.σ x) - x‖ ^ 2 = ‖M.σ x - x‖ ^ 2 + M.ℓ (M.σ x) * M.ℓ x
  rw [M.dist_sq x x, M.odd] at this
  --> this : ‖M.σ (M.σ x) - x‖ ^ 2 = ‖x - x‖ ^ 2 + M.ℓ x * M.ℓ x + -M.ℓ x * M.ℓ x
  simpa [sub_eq_zero] using this

lemma swap (x y) : ‖M.σ x - y‖ = ‖x - M.σ y‖ := by
  rw [← sq_eq_sq₀ (norm_nonneg _) (norm_nonneg _), norm_sub_rev x, M.dist_sq, M.dist_sq, norm_sub_rev]; /-> ⊢ ‖y - x‖ ^ 2 + M.ℓ x * M.ℓ y = ‖y - x‖ ^ 2 + M.ℓ y * M.ℓ x -/ ring

lemma cont : Continuous M.σ :=
  (Isometry.of_dist_eq fun x y => by simp [dist_eq_norm, M.swap]).continuous

lemma far (hx : 0 ≤ M.ℓ x) (hy : 0 ≤ M.ℓ y) : ‖x - y‖ ≤ ‖x - M.σ y‖ := by
  rw [← sq_le_sq₀ (norm_nonneg _) (norm_nonneg _), ← M.swap, M.dist_sq]; /-> ⊢ ‖x - y‖ ^ 2 ≤ ‖x - y‖ ^ 2 + M.ℓ x * M.ℓ y -/ nlinarith

lemma far0 (hx : 0 ≤ M.ℓ x) : ‖x‖ ≤ ‖M.σ x‖ := by simpa using M.far M.pos.le hx

lemma side (x) : ∃ p, 0 ≤ M.ℓ p ∧ (p = x ∨ M.σ p = x) := by
  rcases le_total 0 (M.ℓ x) with h | h
  --> h : 0 ≤ M.ℓ x
  · exact ⟨x, h, .inl rfl⟩
  --> h : M.ℓ x ≤ 0
  · exact ⟨M.σ x, by rw [M.odd]; linarith, .inr (M.inv x)⟩

/-- Of each pair of mirror values, put the larger on the origin's side. -/
def pol (f : Space → ℝ) (x : Space) : ℝ :=
  if 0 ≤ M.ℓ x then max (f x) (f (M.σ x)) else min (f x) (f (M.σ x))

lemma pol_near (hx : 0 ≤ M.ℓ x) : M.pol f x = max (f x) (f (M.σ x)) := if_pos hx

lemma pol_far (hx : 0 ≤ M.ℓ x) : M.pol f (M.σ x) = min (f x) (f (M.σ x)) := by
  rcases hx.eq_or_lt with h | h
  --> h : 0 = M.ℓ x
  · have : M.σ x = x := by simpa [← h, sub_eq_zero] using M.dist_sq x x
    simp [pol, this]
  --> h : 0 < M.ℓ x
  · rw [pol, if_neg (by rw [M.odd]; linarith), M.inv, min_comm]

lemma pol_eq (f x) : M.pol f x = f x ∨ M.pol f x = f (M.σ x) := by
  unfold pol; split_ifs
  --> h✝ : 0 ≤ M.ℓ x  ⊢ max (f x) (f (M.σ x)) = f x ∨ max (f x) (f (M.σ x)) = f (M.σ x)
  exacts [max_choice _ _, min_choice _ _]

lemma pol_lip {L} (hf : LipschitzWith L f) : LipschitzWith L (M.pol f) := by
  refine LipschitzWith.of_le_add_mul L fun x y => ?_
  --> x y : Space  ⊢ M.pol f x ≤ M.pol f y + ↑L * dist x y
  obtain ⟨p, hp, hx⟩ := M.side x
  --> p : Space;  hp : 0 ≤ M.ℓ p;  hx : p = x ∨ M.σ p = x
  obtain ⟨q, hq, hy⟩ := M.side y
  --> q : Space;  hq : 0 ≤ M.ℓ q;  hy : q = y ∨ M.σ q = y
  have h0 := mul_le_mul_of_nonneg_left (M.far hp hq) L.2
  --> h0 : ↑L * ‖p - q‖ ≤ ↑L * ‖p - M.σ q‖
  have h1 := hf.le_add_mul p q
  --> h1 : f p ≤ f q + ↑L * dist p q
  have h2 := hf.le_add_mul (M.σ p) q
  --> h2 : f (M.σ p) ≤ f q + ↑L * dist (M.σ p) q
  have h3 := hf.le_add_mul p (M.σ q)
  --> h3 : f p ≤ f (M.σ q) + ↑L * dist p (M.σ q)
  have h4 := hf.le_add_mul (M.σ p) (M.σ q)
  --> h4 : f (M.σ p) ≤ f (M.σ q) + ↑L * dist (M.σ p) (M.σ q)
  simp only [dist_eq_norm, M.swap, M.inv, NNReal.val_eq_coe] at h0 h1 h2 h3 h4
  --> h1 : f p ≤ f q + ↑L * ‖p - q‖;  h2 : f (M.σ p) ≤ f q + ↑L * ‖p - M.σ q‖
  --> h3 : f p ≤ f (M.σ q) + ↑L * ‖p - M.σ q‖;  h4 : f (M.σ p) ≤ f (M.σ q) + ↑L * ‖p - q‖
  rcases hx with rfl | rfl <;> rcases hy with rfl | rfl <;>
    simp only [dist_eq_norm, M.swap, M.inv, M.pol_near hp, M.pol_near hq, M.pol_far hp, M.pol_far hq,
      max_def, min_def] <;> split_ifs <;> linarith

lemma pol_supp {R} (h0 : ∀ x, 0 ≤ f x) (hf : ∀ x, R < ‖x‖ → f x = 0) (x) (hx : R < ‖x‖) : M.pol f x = 0 := by
  obtain ⟨p, hp, rfl | rfl⟩ := M.side x
  --> p : Space;  hp : 0 ≤ M.ℓ p;  hx : R < ‖p‖  ⊢ M.pol f p = 0
  · rw [M.pol_near hp, hf _ hx, hf _ (hx.trans_le (M.far0 hp)), max_self]
  --> p : Space;  hp : 0 ≤ M.ℓ p;  hx : R < ‖M.σ p‖  ⊢ M.pol f (M.σ p) = 0
  · rw [M.pol_far hp, hf _ hx, min_eq_right (h0 _)]

lemma one_point {w φ : ℝ → ℝ} (h0 : ∀ x, 0 ≤ f x) (hφ : ∀ a b, 0 ≤ a → a ≤ b → φ a ≤ φ b) {S : Set ℝ}
    (hw : AntitoneOn w S) (h1 : ‖x‖ ∈ S) (h2 : ‖M.σ x‖ ∈ S) :
    one w φ f x + one w φ f (M.σ x) ≤ one w φ (M.pol f) x + one w φ (M.pol f) (M.σ x) := by
  have key (p) (hp : 0 ≤ M.ℓ p) (h1 : ‖p‖ ∈ S) (h2 : ‖M.σ p‖ ∈ S) :
      one w φ f p + one w φ f (M.σ p) ≤ one w φ (M.pol f) p + one w φ (M.pol f) (M.σ p) := by
    simp only [one, M.pol_near hp, M.pol_far hp, max_def, min_def]
    --> ⊢ w ‖p‖ * φ (f p) + w ‖M.σ p‖ * φ (f (M.σ p)) ≤ w ‖p‖ * φ (if f p ≤ f (M.σ p) then f (M.σ p) else f p) + w ‖M.σ p‖ * φ (if f p ≤ f (M.σ p) then f p else f (M.σ p))
    split_ifs with h
    --> h : f p ≤ f (M.σ p)
    --> ⊢ w ‖p‖ * φ (f p) + w ‖M.σ p‖ * φ (f (M.σ p)) ≤ w ‖p‖ * φ (f (M.σ p)) + w ‖M.σ p‖ * φ (f p)
    · nlinarith [hw h1 h2 (M.far0 hp), hφ _ _ (h0 _) h]
    --> h : ¬f p ≤ f (M.σ p)
    --> ⊢ w ‖p‖ * φ (f p) + w ‖M.σ p‖ * φ (f (M.σ p)) ≤ w ‖p‖ * φ (f p) + w ‖M.σ p‖ * φ (f (M.σ p))
    · rfl
  obtain ⟨p, hp, rfl | rfl⟩ := M.side x
  --> p : Space;  hp : 0 ≤ M.ℓ p;  h1 : ‖p‖ ∈ S;  h2 : ‖M.σ p‖ ∈ S
  --> ⊢ one w φ f p + one w φ f (M.σ p) ≤ one w φ (M.pol f) p + one w φ (M.pol f) (M.σ p)
  · exact key p hp h1 h2
  --> p : Space;  hp : 0 ≤ M.ℓ p;  h1 : ‖M.σ p‖ ∈ S;  h2 : ‖M.σ (M.σ p)‖ ∈ S
  --> ⊢ one w φ f (M.σ p) + one w φ f (M.σ (M.σ p)) ≤ one w φ (M.pol f) (M.σ p) + one w φ (M.pol f) (M.σ (M.σ p))
  · rw [M.inv] at h2 ⊢; /-> h2 : ‖p‖ ∈ S  ⊢ one w φ f (M.σ p) + one w φ f p ≤ one w φ (M.pol f) (M.σ p) + one w φ (M.pol f) p -/ linarith [key p hp h2 h1]

lemma one_le {w φ : ℝ → ℝ} (h0 : ∀ x, 0 ≤ f x) (hφ : ∀ a b, 0 ≤ a → a ≤ b → φ a ≤ φ b)
    (hw : AntitoneOn w (Ioi 0)) (h1 : Integrable (one w φ f)) (h2 : Integrable (one w φ (M.pol f))) :
    ∫ x, one w φ f x ≤ ∫ x, one w φ (M.pol f) x := by
  obtain ⟨a, ha⟩ := symmetrise M.pres h1
  --> a : Integrable (fun x => one w φ f x + one w φ f (M.σ x)) volume
  --> ha : ∫ (x : Space), one w φ f x + one w φ f (M.σ x) = 2 * ∫ (x : Space), one w φ f x
  obtain ⟨b, hb⟩ := symmetrise M.pres h2
  --> b : Integrable (fun x => one w φ (M.pol f) x + one w φ (M.pol f) (M.σ x)) volume
  --> hb : ∫ (x : Space), one w φ (M.pol f) x + one w φ (M.pol f) (M.σ x) = 2 * ∫ (x : Space), one w φ (M.pol f) x
  have z : ∀ᵐ x : Space, x ≠ 0 := Measure.ae_ne _ _
  have := integral_mono_ae a b (by
    --> ⊢ (fun x => one w φ f x + one w φ f (M.σ x)) ≤ᵐ[volume] fun x => one w φ (M.pol f) x + one w φ (M.pol f) (M.σ x)
    filter_upwards [z, M.pres.quasiMeasurePreserving.ae z] with x hx hy
    --> x : Space;  hx : x ≠ 0;  hy : M.σ x ≠ 0
    --> ⊢ one w φ f x + one w φ f (M.σ x) ≤ one w φ (M.pol f) x + one w φ (M.pol f) (M.σ x)
    exact M.one_point h0 hφ hw (norm_pos_iff.2 hx) (norm_pos_iff.2 hy))
  --> this : ∫ (x : Space), one w φ f x + one w φ f (M.σ x) ≤ ∫ (x : Space), one w φ (M.pol f) x + one w φ (M.pol f) (M.σ x)
  linarith

lemma two_le {k φ} (h0 : ∀ x, 0 ≤ f x)
    (hφ : ∀ a b c d : ℝ, 0 ≤ a → a ≤ b → 0 ≤ c → c ≤ d → φ a d + φ b c ≤ φ a c + φ b d)
    (hk : AntitoneOn k (Ioi 0)) (h1 : Integrable (two k φ f)) (h2 : Integrable (two k φ (M.pol f))) :
    ∫ p, two k φ f p ≤ ∫ p, two k φ (M.pol f) p := by
  have s1 : MeasurePreserving (Prod.map M.σ (id : Space → Space)) := M.pres.prod (.id _)
  have s2 : MeasurePreserving (Prod.map (id : Space → Space) M.σ) := (MeasurePreserving.id _).prod M.pres
  obtain ⟨a, ha⟩ := symmetrise s1 h1
  --> a : Integrable (fun x => two k φ f x + two k φ f (Prod.map M.σ id x)) volume
  --> ha : ∫ (x : Space × Space), two k φ f x + two k φ f (Prod.map M.σ id x) = 2 * ∫ (x : Space × Space), two k φ f x
  obtain ⟨b, hb⟩ := symmetrise s1 h2
  --> b : Integrable (fun x => two k φ (M.pol f) x + two k φ (M.pol f) (Prod.map M.σ id x)) volume
  --> hb : ∫ (x : Space × Space), two k φ (M.pol f) x + two k φ (M.pol f) (Prod.map M.σ id x) = 2 * ∫ (x : Space × Space), two k φ (M.pol f) x
  obtain ⟨a, ha'⟩ := symmetrise s2 a
  --> a : Integrable (fun x => … + (two k φ f (Prod.map id M.σ x) + two k φ f (Prod.map M.σ id (Prod.map id M.σ x)))) volume
  --> ha' : ∫ (x : Space × Space), two k φ f x + two k φ f (Prod.map M.σ id x) + (two k φ f (Prod.map id M.σ x) + two k φ f (Prod.map M.σ id (Prod.map id M.σ x))) = 2 * ∫ (x : Space × Space), two k φ f x + two k φ f (Prod.map M.σ id x)
  obtain ⟨b, hb'⟩ := symmetrise s2 b
  --> b : Integrable (fun x => … + (two k φ (M.pol f) (Prod.map id M.σ x) + two k φ (M.pol f) (Prod.map M.σ id (Prod.map id M.σ x)))) volume
  --> hb' : ∫ (x : Space × Space), two k φ (M.pol f) x + two k φ (M.pol f) (Prod.map M.σ id x) + (two k φ (M.pol f) (Prod.map id M.σ x) + two k φ (M.pol f) (Prod.map M.σ id (Prod.map id M.σ x))) = 2 * ∫ (x : Space × Space), two k φ (M.pol f) x + two k φ (M.pol f) (Prod.map M.σ id x)
  have z : ∀ᵐ p : Space × Space, 0 < ‖p.1 - p.2‖ := by
    refine (Measure.ae_prod_iff_ae_ae (measurableSet_lt (by fun_prop) (by fun_prop))).2 (.of_forall fun x => ?_)
    --> x : Space  ⊢ ∀ᵐ (y : Space), 0 < ‖(x, y).1 - (x, y).2‖
    filter_upwards [Measure.ae_ne _ x] with y hy using norm_pos_iff.2 (sub_ne_zero.2 hy.symm)
  have key (p q) (hp : 0 ≤ M.ℓ p) (hq : 0 ≤ M.ℓ q) (h : 0 < ‖p - q‖) :
      two k φ f (p, q) + two k φ f (M.σ p, q) + two k φ f (p, M.σ q) + two k φ f (M.σ p, M.σ q) ≤
      two k φ (M.pol f) (p, q) + two k φ (M.pol f) (M.σ p, q) + two k φ (M.pol f) (p, M.σ q) +
        two k φ (M.pol f) (M.σ p, M.σ q) := by
    have hh := hk h (h.trans_le (M.far hp hq)) (M.far hp hq)
    --> hh : k ‖p - M.σ q‖ ≤ k ‖p - q‖
    simp only [two, M.swap, M.inv, M.pol_near hp, M.pol_near hq, M.pol_far hp, M.pol_far hq]
    --> ⊢ k ‖p - q‖ * φ (f p) (f q) + k ‖p - M.σ q‖ * φ (f (M.σ p)) (f q) + k ‖p - M.σ q‖ * φ (f p) (f (M.σ q)) + k ‖p - q‖ * φ (f (M.σ p)) (f (M.σ q)) ≤ k ‖p - q‖ * φ (max (f p) (f (M.σ p))) (max (f q) (f (M.σ q))) + k ‖p - M.σ q‖ * φ (min (f p) (f (M.σ p))) (max (f q) (f (M.σ q))) + k ‖p - M.σ q‖ * φ (max (f p) (f (M.σ p))) (min (f q) (f (M.σ q))) + k ‖p - q‖ * φ (min (f p) (f (M.σ p))) (min (f q) (f (M.σ q)))
    rcases le_total (f p) (f (M.σ p)) with u | u <;> rcases le_total (f q) (f (M.σ q)) with v | v <;>
      simp only [max_eq_left, max_eq_right, min_eq_left, min_eq_right, u, v] <;>
      nlinarith only [hh, hφ _ _ _ _ (h0 _) u (h0 _) v]
  have := integral_mono_ae a b (by
    --> ⊢ (fun x => two k φ f x + two k φ f (Prod.map M.σ id x) + (two k φ f (Prod.map id M.σ x) + two k φ f (Prod.map M.σ id (Prod.map id M.σ x)))) ≤ᵐ[volume] fun x => two k φ (M.pol f) x + two k φ (M.pol f) (Prod.map M.σ id x) + (two k φ (M.pol f) (Prod.map id M.σ x) + two k φ (M.pol f) (Prod.map M.σ id (Prod.map id M.σ x)))
    filter_upwards [z, s2.quasiMeasurePreserving.ae z] with ⟨x, y⟩ hx hy
    --> x y : Space;  hx : 0 < ‖(x, y).1 - (x, y).2‖
    --> hy : 0 < ‖(Prod.map id M.σ (x, y)).1 - (Prod.map id M.σ (x, y)).2‖
    --> ⊢ two k φ f (x, y) + two k φ f (Prod.map M.σ id (x, y)) + (two k φ f (Prod.map id M.σ (x, y)) + two k φ f (Prod.map M.σ id (Prod.map id M.σ (x, y)))) ≤ two k φ (M.pol f) (x, y) + two k φ (M.pol f) (Prod.map M.σ id (x, y)) + (two k φ (M.pol f) (Prod.map id M.σ (x, y)) + two k φ (M.pol f) (Prod.map M.σ id (Prod.map id M.σ (x, y))))
    obtain ⟨p, hp, rfl | rfl⟩ := M.side x <;> obtain ⟨q, hq, rfl | rfl⟩ := M.side y <;>
      simp only [Prod.map, id, M.inv, M.swap] at hx hy ⊢ <;> linarith only [key p q hp hq (by assumption)])
  --> this : ∫ (x : Space × Space), two k φ f x + two k φ f (Prod.map M.σ id x) + (two k φ f (Prod.map id M.σ x) + two k φ f (Prod.map M.σ id (Prod.map id M.σ x))) ≤ ∫ (x : Space × Space), two k φ (M.pol f) x + two k φ (M.pol f) (Prod.map M.σ id x) + (two k φ (M.pol f) (Prod.map id M.σ x) + two k φ (M.pol f) (Prod.map M.σ id (Prod.map id M.σ x)))
  linarith

end Mirror

/-- The kernel of the finite-difference kinetic energy. -/
def tent (ε t : ℝ) : ℝ := max (1 - t / ε) 0

@[fun_prop] lemma tent_cont (ε) : Continuous (tent ε) := by unfold tent; fun_prop

lemma tent_zero {ε t : ℝ} (hε : 0 < ε) (h : ε ≤ t) : tent ε t = 0 :=
  max_eq_right (sub_nonpos.2 ((one_le_div hε).2 h))

abbrev normI (f : Space → ℝ) := one (fun _ => 1) (· ^ 2) f
abbrev attrI (f : Space → ℝ) := one (·⁻¹) (· ^ 2) f
abbrev coulI (f : Space → ℝ) := two (·⁻¹) (fun a b => a ^ 2 * b ^ 2) f
abbrev kinI (ε : ℝ) (f : Space → ℝ) := two (tent ε) (fun a b => -(a - b) ^ 2) f

def Supp (R : ℝ) : Set C(Space, ℝ) := {f | ∀ x, R < ‖x‖ → f x = 0}

/-- An integral that exists on `Supp R`, and depends continuously on the function. -/
def Good {X : Type} [MeasureSpace X] (R : ℝ) (I : (Space → ℝ) → X → ℝ) : Prop :=
  (∀ f ∈ Supp R, Integrable (I f)) ∧ ContinuousOn (fun f : C(Space, ℝ) => ∫ x, I f x) (Supp R)

lemma good_mul {X : Type} [MeasureSpace X] [MetricSpace X] [BorelSpace X] {R} {S : Set X} (hS : IsCompact S)
    {w : X → ℝ} (hw : IntegrableOn w S) (F : (Space → ℝ) → X → ℝ)
    (hF : Continuous fun p : C(Space, ℝ) × X => F p.1 p.2) (h0 : ∀ f ∈ Supp R, ∀ x ∉ S, F f x = 0) :
    Good R fun f x => w x * F f x := by
  refine ⟨fun f hf => ?_, ?_⟩
  --> f : C(Space, ℝ);  hf : f ∈ Supp R  ⊢ Integrable ((fun f x => w x * F f x) ⇑f) volume
  · exact (hw.mul_continuousOn (hF.comp (.prodMk_right f)).continuousOn hS).integrable_of_forall_notMem_eq_zero
      fun x hx => by simp [h0 f hf x hx]
  --> ⊢ ContinuousOn (fun f => ∫ (x : X), (fun f x => w x * F f x) (⇑f) x) (Supp R)
  · exact continuousOn_integral_bilinear_of_locally_integrable_of_compact_support (.mul ℝ ℝ)
      (f := fun (f : C(Space, ℝ)) x => F f x) hS hF.continuousOn (fun f x hf => h0 f hf x) hw

lemma inv_integrableOn (R : ℝ) : IntegrableOn (fun x : Space => ‖x‖⁻¹) (closedBall 0 R) :=
  (locallyIntegrable_of_norm_le_rpow (C := 1) (α := 1) (by simp) (by simp)
    (.of_forall fun x => by simp [Real.rpow_neg_one]) (by fun_prop : Measurable _).aestronglyMeasurable
    ).integrableOn_isCompact (isCompact_closedBall _ _)

lemma good_one (R) {w φ : ℝ → ℝ} (hw : IntegrableOn (fun x : Space => w ‖x‖) (closedBall 0 R))
    (hφ : Continuous φ) (h0 : φ 0 = 0) : Good R (one w φ) :=
  good_mul (isCompact_closedBall _ _) hw (fun f x => φ (f x)) (by fun_prop)
    fun f hf x hx => by rw [hf x (by simpa using hx), h0]

lemma good_coul (R) : Good R coulI := by
  have c := (isCompact_closedBall (0 : Space) R).prod (isCompact_closedBall (0 : Space) R)
  --> c : IsCompact (closedBall 0 R ×ˢ closedBall 0 R)
  refine good_mul (w := fun p : Space × Space => ‖p.1 - p.2‖⁻¹) c ?_ (fun f p => f p.1 ^ 2 * f p.2 ^ 2) (by fun_prop) ?_
  --> ⊢ IntegrableOn (fun p => ‖p.1 - p.2‖⁻¹) (closedBall 0 R ×ˢ closedBall 0 R) volume
  · have a : Integrable ((closedBall (0 : Space) R).indicator fun _ => (1 : ℝ)) :=
      (continuousOn_const.integrableOn_compact (isCompact_closedBall _ _)).integrable_indicator measurableSet_closedBall
    --> a : Integrable ((closedBall 0 R).indicator fun x => 1) volume
    refine (a.convolution_integrand (.mul ℝ ℝ) ((inv_integrableOn (R + R)).integrable_indicator
      measurableSet_closedBall)).integrableOn.congr_fun (fun p hp => ?_) c.measurableSet
    --> p : Space × Space;  hp : p ∈ closedBall 0 R ×ˢ closedBall 0 R
    --> ⊢ (fun p => ((ContinuousLinearMap.mul ℝ ℝ) ((closedBall 0 R).indicator (fun x => 1) p.2)) ((closedBall 0 (R + R)).indicator (fun x => ‖x‖⁻¹) (p.1 - p.2))) p = ‖p.1 - p.2‖⁻¹
    have : p.1 - p.2 ∈ closedBall 0 (R + R) := by
      simp only [mem_prod, mem_closedBall_zero_iff] at hp ⊢; /-> hp : ‖p.1‖ ≤ R ∧ ‖p.2‖ ≤ R  ⊢ ‖p.1 - p.2‖ ≤ R + R -/ linarith [norm_sub_le p.1 p.2]
    simp [indicator_of_mem this, indicator_of_mem hp.2]
  --> ⊢ ∀ f ∈ Supp R, ∀ x ∉ closedBall 0 R ×ˢ closedBall 0 R, f x.1 ^ 2 * f x.2 ^ 2 = 0
  · intro f hf p hp
    --> f : C(Space, ℝ);  hf : f ∈ Supp R;  p : Space × Space;  hp : p ∉ closedBall 0 R ×ˢ closedBall 0 R
    --> ⊢ f p.1 ^ 2 * f p.2 ^ 2 = 0
    simp only [mem_prod, mem_closedBall_zero_iff, not_and_or, not_le] at hp
    --> hp : R < ‖p.1‖ ∨ R < ‖p.2‖
    rcases hp with h | h <;> simp [hf _ h]

lemma good_kin (R) {ε : ℝ} (hε : 0 < ε) : Good R (kinI ε) := by
  have c := (isCompact_closedBall (0 : Space) (R + ε)).prod (isCompact_closedBall (0 : Space) (R + ε))
  --> c : IsCompact (closedBall 0 (R + ε) ×ˢ closedBall 0 (R + ε))
  have := good_mul (R := R) (w := fun _ => 1) c (continuousOn_const.integrableOn_compact c) (kinI ε)
    (by unfold kinI two; fun_prop) (by
    --> ⊢ ∀ f ∈ Supp R, ∀ x ∉ closedBall 0 (R + ε) ×ˢ closedBall 0 (R + ε), kinI ε (⇑f) x = 0
    intro f hf p hp
    --> f : C(Space, ℝ);  hf : f ∈ Supp R;  p : Space × Space
    --> hp : p ∉ closedBall 0 (R + ε) ×ˢ closedBall 0 (R + ε)  ⊢ kinI ε (⇑f) p = 0
    simp only [mem_prod, mem_closedBall_zero_iff, not_and_or, not_le] at hp
    --> hp : R + ε < ‖p.1‖ ∨ R + ε < ‖p.2‖
    rcases le_total ε ‖p.1 - p.2‖ with h | h
    --> h : ε ≤ ‖p.1 - p.2‖
    · simp [two, tent_zero hε h]
    --> h : ‖p.1 - p.2‖ ≤ ε
    · have := abs_le.1 ((abs_norm_sub_norm_le p.1 p.2).trans h)
      --> this : -ε ≤ ‖p.1‖ - ‖p.2‖ ∧ ‖p.1‖ - ‖p.2‖ ≤ ε
      simp [two, hf p.1 (by rcases hp with h | h <;> linarith), hf p.2 (by rcases hp with h | h <;> linarith)])
  --> this : Good R fun f x => 1 * kinI ε f x
  simpa using this

/-- Among the functions at least as good as `f`, one with the least `∫ |x| g` is spherical. -/
theorem exists_spherical {f : C(Space, ℝ)} {L R B} (hL : LipschitzWith L f) (hR : f ∈ Supp R)
    (hB : ∀ x, f x ∈ Icc 0 B) :
    ∃ g ∈ Supp R, LipschitzWith L g ∧ (∀ x y, ‖x‖ = ‖y‖ → g x = g y) ∧
      ∫ x, normI g x = ∫ x, normI f x ∧ ∫ x, attrI f x ≤ ∫ x, attrI g x ∧
      ∫ p, coulI f p ≤ ∫ p, coulI g p ∧ ∀ ε > 0, ∫ p, kinI ε f p ≤ ∫ p, kinI ε g p := by
  have cont {w : ℝ → ℝ} (hw : Continuous w) : IntegrableOn (fun x : Space => w ‖x‖) (closedBall 0 R) :=
    (hw.comp continuous_norm).continuousOn.integrableOn_compact (isCompact_closedBall _ _)
  have gN (c : ℝ) : Good R (one (fun _ => c) (· ^ 2)) := good_one R (cont continuous_const) (by fun_prop) (by simp)
  --> gN : ∀ (c : ℝ), Good R (one (fun x => c) fun x => x ^ 2)
  have gA : Good R attrI := good_one R (inv_integrableOn R) (by fun_prop) (by simp)
  have gJ : Good R (one (-·) id) := good_one R (cont continuous_neg) continuous_id rfl
  let S : Set (Space → ℝ) := {g | LipschitzWith L g ∧ (∀ x, R < ‖x‖ → g x = 0) ∧ ∀ x, g x ∈ Icc 0 B}
  have hS : IsCompact {g : C(Space, ℝ) | ⇑g ∈ S} := by
    apply ArzelaAscoli.isCompact_of_equicontinuous
    --> ⊢ IsCompact (ContinuousMap.toFun '' {g | ⇑g ∈ S})
    · have : ContinuousMap.toFun '' {g : C(Space, ℝ) | ⇑g ∈ S} = S :=
        Subset.antisymm (by rintro _ ⟨g, hg, rfl⟩; exact hg) fun g hg => ⟨⟨g, hg.1.continuous⟩, hg, rfl⟩
      rw [this]
      --> ⊢ IsCompact S
      refine (isCompact_univ_pi fun _ => isCompact_Icc (a := 0) (b := B)).of_isClosed_subset ?_ fun g hg x _ => hg.2.2 x
      --> ⊢ IsClosed S
      simp only [S, ofPred_and, ofPred_forall]
      --> ⊢ IsClosed ({a | LipschitzWith L a} ∩ ((⋂ i, ⋂ (_ : R < ‖i‖), {x | x i = 0}) ∩ ⋂ i, {x | x i ∈ Icc 0 B}))
      exact (isClosed_setOfPred_lipschitzWith L).inter ((isClosed_iInter fun x => isClosed_iInter fun _ =>
        isClosed_eq (continuous_apply x) continuous_const).inter
        (isClosed_iInter fun x => isClosed_Icc.preimage (continuous_apply x)))
    --> ⊢ Equicontinuous fun x => ⇑↑x
    · exact (LipschitzWith.uniformEquicontinuous _ L fun g => g.2.1).equicontinuous
  have cS : IsClosed (Supp R) := by
    simp only [Supp, ofPred_forall]
    --> ⊢ IsClosed (⋂ i, ⋂ (_ : R < ‖i‖), {x | x i = 0})
    exact isClosed_iInter fun x => isClosed_iInter fun _ => isClosed_eq (by fun_prop) continuous_const
  -- The continuous functionals that no reflection decreases.
  let Up (Φ : (Space → ℝ) → ℝ) : Prop := ContinuousOn (fun g : C(Space, ℝ) => Φ g) (Supp R) ∧
    ∀ (M : Mirror), ∀ g ∈ Supp R, ∀ g' ∈ Supp R, (∀ x, 0 ≤ g x) → ⇑g' = M.pol g → Φ g ≤ Φ g'
  have hK := hS.inter_right (isClosed_iInter fun Φ : {Φ // Up Φ} =>
    Φ.2.1.preimage_isClosed_of_isClosed cS (isClosed_Ici (a := Φ.1 f)))
  --> hK : IsCompact ({g | ⇑g ∈ S} ∩ ⋂ i, Supp R ∩ (fun g => ↑i ⇑g) ⁻¹' Ici (↑i ⇑f))
  obtain ⟨g, ⟨⟨gL, gR, gB⟩, gU⟩, gmax⟩ := hK.exists_isMaxOn
    ⟨f, ⟨hL, hR, hB⟩, mem_iInter.2 fun Φ => ⟨hR, le_refl (Φ.1 f)⟩⟩ (gJ.2.mono fun g hg => hg.1.2.1)
  --> g : C(Space, ℝ)
  --> gmax : IsMaxOn (fun f => ∫ (x : Space), one (fun x => -x) id (⇑f) x) ({g | ⇑g ∈ S} ∩ ⋂ i, Supp R ∩ (fun g => ↑i ⇑g) ⁻¹' Ici (↑i ⇑f)) g
  --> gU : g ∈ ⋂ i, Supp R ∩ (fun g => ↑i ⇑g) ⁻¹' Ici (↑i ⇑f);  gL : LipschitzWith L ⇑g
  --> gR : ∀ (x : Space), R < ‖x‖ → g x = 0;  gB : ∀ (x : Space), g x ∈ Icc 0 B
  have g0 (x) : 0 ≤ g x := (gB x).1
  have up (Φ) (h : Up Φ) : Φ f ≤ Φ g := (mem_iInter.1 gU ⟨Φ, h⟩).2
  have dec (a b : Space) (h : ‖a‖ < ‖b‖) : g b ≤ g a := by
    obtain ⟨M, rfl, ha⟩ := exists_mirror h
    --> M : Mirror;  ha : 0 ≤ M.ℓ a;  h : ‖a‖ < ‖M.σ a‖  ⊢ g (M.σ a) ≤ g a
    let g' : C(Space, ℝ) := ⟨M.pol g, (M.pol_lip gL).continuous⟩
    have g'R : g' ∈ Supp R := M.pol_supp g0 gR
    have h1 : ∫ x, one (-·) id g' x ≤ ∫ x, one (-·) id g x := gmax (a := g')
      ⟨⟨M.pol_lip gL, g'R, fun x => by
        --> x : Space  ⊢ g' x ∈ Icc 0 B
        change M.pol g x ∈ _; /-> ⊢ M.pol (⇑g) x ∈ Icc 0 B -/ rcases M.pol_eq g x with e | e <;> rw [e] <;> exact gB _⟩,
      mem_iInter.2 fun Φ => ⟨g'R, (up _ Φ.2).trans (Φ.2.2 M g gR g' g'R g0 rfl)⟩⟩
    obtain ⟨u, hu⟩ := symmetrise M.pres (gJ.1 g gR)
    --> u : Integrable (fun x => one (fun x => -x) id (⇑g) x + one (fun x => -x) id (⇑g) (M.σ x)) volume
    --> hu : ∫ (x : Space), one (fun x => -x) id (⇑g) x + one (fun x => -x) id (⇑g) (M.σ x) = 2 * ∫ (x : Space), one (fun x => -x) id (⇑g) x
    obtain ⟨v, hv⟩ := symmetrise M.pres (gJ.1 g' g'R)
    --> v : Integrable (fun x => one (fun x => -x) id (⇑g') x + one (fun x => -x) id (⇑g') (M.σ x)) volume
    --> hv : ∫ (x : Space), one (fun x => -x) id (⇑g') x + one (fun x => -x) id (⇑g') (M.σ x) = 2 * ∫ (x : Space), one (fun x => -x) id (⇑g') x
    by_contra! hlt
    --> hlt : g a < g (M.σ a)  ⊢ False
    have := integral_pos_of_integrable_nonneg_nonzero (x := a) (by have := M.cont; unfold one; fun_prop) (v.sub u)
      (fun x => sub_nonneg.2 (M.one_point (S := univ) g0 (fun _ _ _ h => h) (fun _ _ _ _ => neg_le_neg) trivial trivial))
      (by
        --> ⊢ ((fun x => one (fun x => -x) id (⇑g') x + one (fun x => -x) id (⇑g') (M.σ x)) - fun x => one (fun x => -x) id (⇑g) x + one (fun x => -x) id (⇑g) (M.σ x)) a ≠ 0
        simp only [Pi.sub_apply, one, id, g', ContinuousMap.coe_mk, M.pol_near ha, M.pol_far ha,
          max_eq_right hlt.le, min_eq_left hlt.le]
        --> ⊢ -‖a‖ * g (M.σ a) + -‖M.σ a‖ * g a - (-‖a‖ * g a + -‖M.σ a‖ * g (M.σ a)) ≠ 0
        nlinarith only [h, hlt])
    --> this : 0 < ∫ (x : Space), ((fun x => one (fun x => -x) id (⇑g') x + one (fun x => -x) id (⇑g') (M.σ x)) - fun x => one (fun x => -x) id (⇑g) x + one (fun x => -x) id (⇑g) (M.σ x)) x
    rw [integral_sub' v u] at this
    --> this : 0 < (∫ (a : Space), one (fun x => -x) id (⇑g') a + one (fun x => -x) id (⇑g') (M.σ a)) - ∫ (a : Space), one (fun x => -x) id (⇑g) a + one (fun x => -x) id (⇑g) (M.σ a)
    linarith
  have rad (x y : Space) (h : ‖x‖ = ‖y‖) : g y ≤ g x := by
    rcases eq_or_ne ‖y‖ 0 with e | e
    --> e : ‖y‖ = 0
    · rw [norm_eq_zero.1 e, norm_eq_zero.1 (h.trans e)]
    --> e : ‖y‖ ≠ 0
    · refine closure_minimal (s := ball 0 ‖y‖) (t := {x | g y ≤ g x}) (fun z hz => dec z y (by simpa using hz))
        (isClosed_le continuous_const g.2) ?_
      --> ⊢ x ∈ closure (ball 0 ‖y‖)
      rw [closure_ball _ e]; /-> ⊢ x ∈ closedBall 0 ‖y‖ -/ simp [h]
  have up1 {w} (hg : Good R (one w (· ^ 2))) (hw : AntitoneOn w (Ioi 0)) :=
    up (fun g => ∫ x, one w (· ^ 2) g x) ⟨hg.2, fun M a ha b hb h0 e => by
      --> w : ℝ → ℝ;  hg : Good R (one w fun x => x ^ 2);  hw : AntitoneOn w (Ioi 0);  M : Mirror
      --> a : C(Space, ℝ);  ha : a ∈ Supp R;  b : C(Space, ℝ);  hb : b ∈ Supp R;  h0 : ∀ (x : Space), 0 ≤ a x
      --> e : ⇑b = M.pol ⇑a
      --> ⊢ (fun g => ∫ (x : Space), one w (fun x => x ^ 2) g x) ⇑a ≤ (fun g => ∫ (x : Space), one w (fun x => x ^ 2) g x) ⇑b
      simp only [e]; /-> ⊢ ∫ (x : Space), one w (fun x => x ^ 2) (⇑a) x ≤ ∫ (x : Space), one w (fun x => x ^ 2) (M.pol ⇑a) x -/ exact M.one_le h0 (fun _ _ h1 h2 => by gcongr) hw (hg.1 a ha) (e ▸ hg.1 b hb)⟩
  --> up1 : ∀ {w : ℝ → ℝ}, Good R (one w fun x => x ^ 2) → AntitoneOn w (Ioi 0) → ∫ (x : Space), one w (fun x => x ^ 2) (⇑f) x ≤ ∫ (x : Space), one w (fun x => x ^ 2) (⇑g) x
  have up2 {k φ} (hg : Good R (two k φ)) (hk : AntitoneOn k (Ioi 0))
      (hφ : ∀ a b c d : ℝ, 0 ≤ a → a ≤ b → 0 ≤ c → c ≤ d → φ a d + φ b c ≤ φ a c + φ b d) :=
    up (fun g => ∫ x, two k φ g x) ⟨hg.2, fun M a ha b hb h0 e => by
      --> k : ℝ → ℝ;  φ : ℝ → ℝ → ℝ;  hg : Good R (two k φ);  hk : AntitoneOn k (Ioi 0)
      --> hφ : ∀ (a b c d : ℝ), 0 ≤ a → a ≤ b → 0 ≤ c → c ≤ d → φ a d + φ b c ≤ φ a c + φ b d;  M : Mirror
      --> a : C(Space, ℝ);  ha : a ∈ Supp R;  b : C(Space, ℝ);  hb : b ∈ Supp R;  h0 : ∀ (x : Space), 0 ≤ a x
      --> e : ⇑b = M.pol ⇑a
      --> ⊢ (fun g => ∫ (x : Space × Space), two k φ g x) ⇑a ≤ (fun g => ∫ (x : Space × Space), two k φ g x) ⇑b
      simp only [e]; /-> ⊢ ∫ (x : Space × Space), two k φ (⇑a) x ≤ ∫ (x : Space × Space), two k φ (M.pol ⇑a) x -/ exact M.two_le h0 hφ hk (hg.1 a ha) (e ▸ hg.1 b hb)⟩
  --> up2 : ∀ {k : ℝ → ℝ} {φ : ℝ → ℝ → ℝ}, Good R (two k φ) → AntitoneOn k (Ioi 0) → (∀ (a b c d : ℝ), 0 ≤ a → a ≤ b → 0 ≤ c → c ≤ d → φ a d + φ b c ≤ φ a c + φ b d) → ∫ (x : Space × Space), two k φ (⇑f) x ≤ ∫ (x : Space × Space), two k φ (⇑g) x
  have anti : AntitoneOn (fun t : ℝ => t⁻¹) (Ioi 0) := fun a ha b _ h => inv_anti₀ ha h
  refine ⟨g, gR, gL, fun x y h => le_antisymm (rad y x h.symm) (rad x y h),
    le_antisymm ?_ (up1 (gN 1) antitoneOn_const), up1 gA anti, up2 (good_coul R) anti ?_,
    fun ε hε => up2 (good_kin R hε) ?_ ?_⟩
  --> ⊢ ∫ (x : Space), normI (⇑g) x ≤ ∫ (x : Space), normI (⇑f) x
  · simpa [one, integral_neg] using up1 (gN (-1)) antitoneOn_const
  --> ⊢ ∀ (a b c d : ℝ), 0 ≤ a → a ≤ b → 0 ≤ c → c ≤ d → a ^ 2 * d ^ 2 + b ^ 2 * c ^ 2 ≤ a ^ 2 * c ^ 2 + b ^ 2 * d ^ 2
  · intro a b c d h1 h2 h3 h4
    --> a b c d : ℝ;  h1 : 0 ≤ a;  h2 : a ≤ b;  h3 : 0 ≤ c;  h4 : c ≤ d
    nlinarith only [pow_le_pow_left₀ h1 h2 2, pow_le_pow_left₀ h3 h4 2]
  --> ε : ℝ;  hε : ε > 0  ⊢ AntitoneOn (tent ε) (Ioi 0)
  · intro a _ b _ h; unfold tent; /-> a : ℝ;  x✝¹ : a ∈ Ioi 0;  b : ℝ;  x✝ : b ∈ Ioi 0;  h : a ≤ b  ⊢ max (1 - b / ε) 0 ≤ max (1 - a / ε) 0 -/ gcongr
  --> ε : ℝ;  hε : ε > 0
  --> ⊢ ∀ (a b c d : ℝ), 0 ≤ a → a ≤ b → 0 ≤ c → c ≤ d → -(a - d) ^ 2 + -(b - c) ^ 2 ≤ -(a - c) ^ 2 + -(b - d) ^ 2
  · intro a b c d _ h2 _ h4
    --> a b c d : ℝ;  a✝¹ : 0 ≤ a;  h2 : a ≤ b;  a✝ : 0 ≤ c;  h4 : c ≤ d
    nlinarith only [h2, h4]

end Pekar
end

/-! ## Step 1b. The kinetic energy as a limit, Newton's theorem, and the radial functional -/

noncomputable section
namespace Pekar
open Real

lemma tent_integrable {F : Space → ℝ} (hF : Continuous F) : Integrable fun h : Space => tent 1 ‖h‖ * F h :=
  Continuous.integrable_of_hasCompactSupport (by fun_prop) (.intro (isCompact_closedBall 0 1) fun x hx => by
    --> ⊢ tent 1 ‖x‖ * F x = 0
    rw [tent_zero one_pos (le_of_lt (by simpa using hx)), zero_mul])

def axis : Space := EuclideanSpace.single 0 1
@[simp] lemma norm_axis : ‖axis‖ = 1 := by simp [axis]

lemma rotate (v : Space) (F : ℝ → ℝ → ℝ) :
    ∫ y : Space, F (inner ℝ v y) ‖y‖ = ∫ y : Space, F (‖v‖ * y 0) ‖y‖ := by
  obtain ⟨e, he⟩ : ∃ e : Space ≃ₗᵢ[ℝ] Space, e (‖v‖ • axis) = v := ⟨_, Submodule.reflection_sub (by simp [norm_smul])⟩
  rw [← e.measurePreserving.integral_comp e.toHomeomorph.measurableEmbedding]
  --> ⊢ ∫ (x : Space), F (inner ℝ v (e x)) ‖e x‖ ∂volume = ∫ (y : Space), F (‖v‖ * y.ofLp 0) ‖y‖
  congr 1; funext y
  --> y : Space  ⊢ F (inner ℝ v (e y)) ‖e y‖ = F (‖v‖ * y.ofLp 0) ‖y‖
  conv_lhs => rw [← he, e.inner_map_map]
  --> ⊢ F (inner ℝ (‖v‖ • axis) y) ‖e y‖ = F (‖v‖ * y.ofLp 0) ‖y‖
  simp [axis, inner_smul_left, EuclideanSpace.inner_single_left]

lemma tent_moment : ∃ c > 0, ∀ l : Space →L[ℝ] ℝ, ∫ h, tent 1 ‖h‖ * l h ^ 2 = c * ‖l‖ ^ 2 := by
  refine ⟨∫ h : Space, tent 1 ‖h‖ * h 0 ^ 2, ?_, fun l => ?_⟩
  --> ⊢ ∫ (h : Space), tent 1 ‖h‖ * h.ofLp 0 ^ 2 > 0
  · refine integral_pos_of_integrable_nonneg_nonzero (x := (1 / 2 : ℝ) • axis) (by fun_prop)
      (tent_integrable (by fun_prop)) (fun x => by simp only [tent, Pi.zero_apply]; positivity) ?_
    --> ⊢ tent 1 ‖(1 / 2) • axis‖ * ((1 / 2) • axis).ofLp 0 ^ 2 ≠ 0
    rw [norm_smul]; /-> ⊢ tent 1 (‖1 / 2‖ * ‖axis‖) * ((1 / 2) • axis).ofLp 0 ^ 2 ≠ 0 -/ norm_num [tent, axis]
  --> l : Space →L[ℝ] ℝ
  --> ⊢ ∫ (h : Space), tent 1 ‖h‖ * l h ^ 2 = (∫ (h : Space), tent 1 ‖h‖ * h.ofLp 0 ^ 2) * ‖l‖ ^ 2
  · obtain ⟨v, rfl⟩ := (InnerProductSpace.toDual ℝ Space).surjective l
    --> v : Space
    --> ⊢ ∫ (h : Space), tent 1 ‖h‖ * ((InnerProductSpace.toDual ℝ Space) v) h ^ 2 = … * ‖(InnerProductSpace.toDual ℝ Space) v‖ ^ 2
    simp only [InnerProductSpace.toDual_apply_apply, LinearIsometryEquiv.norm_map]
    --> ⊢ ∫ (h : Space), tent 1 ‖h‖ * inner ℝ v h ^ 2 = (∫ (h : Space), tent 1 ‖h‖ * h.ofLp 0 ^ 2) * ‖v‖ ^ 2
    rw [rotate v fun a b => tent 1 b * a ^ 2, ← integral_mul_const]
    --> ⊢ ∫ (y : Space), tent 1 ‖y‖ * (‖v‖ * y.ofLp 0) ^ 2 = ∫ (a : Space), tent 1 ‖a‖ * a.ofLp 0 ^ 2 * ‖v‖ ^ 2
    congr 1; funext y; /-> y : Space  ⊢ tent 1 ‖y‖ * (‖v‖ * y.ofLp 0) ^ 2 = tent 1 ‖y‖ * y.ofLp 0 ^ 2 * ‖v‖ ^ 2 -/ ring

def quot (f : Space → ℝ) (ε : ℝ) (x h : Space) : ℝ := tent 1 ‖h‖ * (ε⁻¹ * (f (x + ε • h) - f x)) ^ 2

lemma kin_eq {R} {f} (hf : f ∈ Supp R) {ε : ℝ} (hε : 0 < ε) :
    ∫ p, kinI ε f p = -ε ^ 5 * ∫ x, ∫ h, quot f ε x h := by
  rw [Measure.volume_eq_prod, integral_prod _ ((good_kin R hε).1 f hf), ← integral_const_mul]
  --> ⊢ ∫ (x : Space) (y : Space), kinI ε ⇑f (x, y) = ∫ (a : Space), -ε ^ 5 * ∫ (h : Space), quot (⇑f) ε a h
  congr 1; funext x
  --> x : Space  ⊢ ∫ (y : Space), kinI ε ⇑f (x, y) = -ε ^ 5 * ∫ (h : Space), quot (⇑f) ε x h
  have := Measure.integral_comp_smul_of_nonneg volume (fun y => kinI ε f (x, x + y)) ε (hR := hε.le)
  --> this : ∫ (x_1 : Space), kinI ε ⇑f (x, x + ε • x_1) = (ε ^ Module.finrank ℝ Space)⁻¹ • ∫ (x_1 : Space), kinI ε ⇑f (x, x + x_1)
  rw [integral_add_left_eq_self (fun y => kinI ε f (x, y)), eq_inv_smul_iff₀ (by positivity)] at this
  --> this : ε ^ Module.finrank ℝ Space • … = ∫ (x_1 : Space), kinI ε ⇑f (x, x_1) ∂volume
  rw [← this, smul_eq_mul, ← integral_const_mul, ← integral_const_mul]
  --> ⊢ ∫ (a : Space), ε ^ Module.finrank ℝ Space * kinI ε ⇑f (x, x + ε • a) = ∫ (a : Space), -ε ^ 5 * quot (⇑f) ε x a
  congr 1; funext h
  --> h : Space  ⊢ ε ^ Module.finrank ℝ Space * kinI ε ⇑f (x, x + ε • h) = -ε ^ 5 * quot (⇑f) ε x h
  simp [two, quot, tent, norm_smul, abs_of_pos hε, hε.ne']
  --> ⊢ ε ^ 3 * (max (1 - ‖h‖) 0 * (f x - f (x + ε • h)) ^ 2) = ε ^ 5 * (max (1 - ‖h‖) 0 * (ε⁻¹ * (f (x + ε • h) - f x)) ^ 2)
  field_simp; /-> ⊢ max (1 - ‖h‖) 0 * (f x - f (x + ε • h)) ^ 2 = max (1 - ‖h‖) 0 * (f (x + ε • h) - f x) ^ 2 -/ ring

lemma kin_limit {R L} {f} (hf : f ∈ Supp R) (hL : LipschitzWith L f) :
    Tendsto (fun ε => ∫ x, ∫ h, quot f ε x h) (𝓝[>] 0) (𝓝 (∫ x, ∫ h, tent 1 ‖h‖ * fderiv ℝ f x h ^ 2)) := by
  have i := tent_integrable (F := fun h => (L * ‖h‖) ^ 2) (by fun_prop)
  --> i : Integrable (fun h => tent 1 ‖h‖ * (↑L * ‖h‖) ^ 2) volume
  have b {ε : ℝ} (hε : 0 < ε) (x h) : ‖quot f ε x h‖ ≤ tent 1 ‖h‖ * (L * ‖h‖) ^ 2 := by
    have t : 0 ≤ tent 1 ‖h‖ := le_max_right _ _
    rw [quot, norm_mul, norm_of_nonneg t, norm_pow]; gcongr
    --> ⊢ ‖ε⁻¹ * (f (x + ε • h) - f x)‖ ≤ ↑L * ‖h‖
    have := hL.norm_sub_le (x + ε • h) x
    --> this : ‖f (x + ε • h) - f x‖ ≤ ↑L * ‖x + ε • h - x‖
    rw [add_sub_cancel_left, norm_smul, norm_of_nonneg hε.le] at this
    --> this : ‖f (x + ε • h) - f x‖ ≤ ↑L * (ε * ‖h‖)
    rw [norm_mul, norm_inv, norm_of_nonneg hε.le, inv_mul_le_iff₀ hε]; /-> ⊢ ‖f (x + ε • h) - f x‖ ≤ ε * (↑L * ‖h‖) -/ linarith
  refine tendsto_integral_filter_of_dominated_convergence
    ((closedBall 0 (R + 1)).indicator fun _ => ∫ h : Space, tent 1 ‖h‖ * (L * ‖h‖) ^ 2) (.of_forall fun ε => ?_) ?_
    ((continuousOn_const.integrableOn_compact (isCompact_closedBall _ _)).integrable_indicator measurableSet_closedBall) ?_
  --> ε : ℝ  ⊢ AEStronglyMeasurable (fun x => ∫ (h : Space), quot (⇑f) ε x h) volume
  · exact (StronglyMeasurable.integral_prod_right (Continuous.stronglyMeasurable
      (by unfold Function.uncurry quot; fun_prop))).aestronglyMeasurable
  --> ⊢ ∀ᶠ (n : ℝ) in 𝓝[>] 0, ∀ᵐ (a : Space), ‖∫ (h : Space), quot (⇑f) n a h‖ ≤ (closedBall 0 (R + 1)).indicator (fun x => ∫ (h : Space), tent 1 ‖h‖ * (↑L * ‖h‖) ^ 2) a
  · filter_upwards [Ioo_mem_nhdsGT one_pos] with ε hε
    --> ε : ℝ;  hε : ε ∈ Ioo 0 1  ⊢ ∀ᵐ (a : Space), ‖∫ (h : Space), quot (⇑f) ε a h‖ ≤ …
    refine .of_forall fun x => ?_
    --> x : Space  ⊢ ‖∫ (h : Space), quot (⇑f) ε x h‖ ≤ (closedBall 0 (R + 1)).indicator … x
    by_cases hx : x ∈ closedBall 0 (R + 1)
    --> hx : x ∈ closedBall 0 (R + 1)
    · rw [indicator_of_mem hx]; /-> ⊢ ‖∫ (h : Space), quot (⇑f) ε x h‖ ≤ ∫ (h : Space), tent 1 ‖h‖ * (↑L * ‖h‖) ^ 2 -/ exact norm_integral_le_of_norm_le i (.of_forall (b hε.1 x))
    --> hx : x ∉ closedBall 0 (R + 1)
    · rw [indicator_of_notMem hx]
      --> ⊢ ‖∫ (h : Space), quot (⇑f) ε x h‖ ≤ 0
      simp only [mem_closedBall_zero_iff, not_le] at hx
      --> hx : R + 1 < ‖x‖
      have (h : Space) : quot f ε x h = 0 := by
        rcases le_total 1 ‖h‖ with u | u
        --> u : 1 ≤ ‖h‖
        · simp [quot, tent_zero one_pos u]
        --> u : ‖h‖ ≤ 1
        · have := norm_le_add_norm_add x (ε • h)
          --> this : ‖x‖ ≤ ‖x + ε • h‖ + ‖ε • h‖
          rw [norm_smul, norm_of_nonneg hε.1.le] at this
          --> this : ‖x‖ ≤ ‖x + ε • h‖ + ε * ‖h‖
          simp [quot, hf x (by linarith), hf (x + ε • h) (by nlinarith [hε.1, hε.2])]
      simp [this]
  --> ⊢ ∀ᵐ (a : Space), Tendsto (fun n => ∫ (h : Space), quot (⇑f) n a h) (𝓝[>] 0) (𝓝 (∫ (h : Space), tent 1 ‖h‖ * (fderiv ℝ (⇑f) a) h ^ 2))
  · filter_upwards [hL.ae_differentiableAt] with x hx
    --> x : Space;  hx : DifferentiableAt ℝ (⇑f) x
    --> ⊢ Tendsto (fun n => ∫ (h : Space), quot (⇑f) n x h) (𝓝[>] 0) (𝓝 (∫ (h : Space), tent 1 ‖h‖ * (fderiv ℝ (⇑f) x) h ^ 2))
    refine tendsto_integral_filter_of_dominated_convergence _
      (.of_forall fun ε => Continuous.aestronglyMeasurable (by unfold quot; fun_prop)) ?_ i (.of_forall fun h => ?_)
    --> ⊢ ∀ᶠ (n : ℝ) in 𝓝[>] 0, ∀ᵐ (a : Space), ‖quot (⇑f) n x a‖ ≤ tent 1 ‖a‖ * (↑L * ‖a‖) ^ 2
    · filter_upwards [self_mem_nhdsWithin] with ε hε using .of_forall (b hε x)
    --> h : Space  ⊢ Tendsto (fun n => quot (⇑f) n x h) (𝓝[>] 0) (𝓝 (tent 1 ‖h‖ * (fderiv ℝ (⇑f) x) h ^ 2))
    · exact ((hx.hasFDerivAt.hasLineDerivAt h).tendsto_slope_zero_right.pow 2).const_mul _

lemma gradSq_eq (f : Space → ℝ) (x) : gradSq f x = ‖fderiv ℝ f x‖ ^ 2 := by
  rw [(EuclideanSpace.basisFun (Fin 3) ℝ).norm_dual]; /-> ⊢ gradSq f x = ∑ i, (fderiv ℝ f x) ((EuclideanSpace.basisFun (Fin 3) ℝ) i) ^ 2 -/ simp [gradSq]

lemma energy_eq {R f} (hf : f ∈ Supp R) :
    energy f = (∫ x, gradSq f x) - impurity * (∫ x, attrI f x) - ∫ p, coulI f p := by
  rw [Measure.volume_eq_prod, integral_prod _ ((good_coul R).1 f hf)]
  --> ⊢ energy ⇑f = … - ∫ (x : Space) (y : Space), coulI ⇑f (x, y)
  simp only [energy, one, two, div_eq_inv_mul]

/-- The rearrangement inequality. -/
theorem rearrange (hβ : 0 ≤ impurity) {ψ : Space → ℝ} (h1 : ContDiff ℝ (⊤ : ℕ∞) ψ) (h2 : HasCompactSupport ψ) :
    ∃ R > 0, ∃ L, ∃ g ∈ Supp R, LipschitzWith L g ∧ (∀ x y, ‖x‖ = ‖y‖ → g x = g y) ∧
      ∫ x, g x ^ 2 = ∫ x, ψ x ^ 2 ∧ energy g ≤ energy ψ := by
  obtain ⟨L, hL⟩ := h1.lipschitzWith_of_hasCompactSupport h2 (by simp)
  --> L : NNReal;  hL : LipschitzWith L ψ
  obtain ⟨B, hB⟩ := h2.exists_bound_of_continuous h1.continuous
  --> B : ℝ;  hB : ∀ (x : Space), ‖ψ x‖ ≤ B
  obtain ⟨R, R0, hR⟩ := h2.exists_pos_le_norm
  --> R : ℝ;  R0 : 0 < R;  hR : ∀ (x : Space), R ≤ ‖x‖ → ψ x = 0
  have hs : ⟨ψ, h1.continuous⟩ ∈ Supp R := fun x hx => hR x hx.le
  obtain ⟨g, gR, gL, rad, gN, gA, gD, gT⟩ := exists_spherical (f := ⟨fun x => |ψ x|, h1.continuous.abs⟩)
    (lipschitzWith_one_norm.comp hL) (R := R) (fun x hx => by simp [hR x hx.le]) fun x => ⟨abs_nonneg _, hB x⟩
  --> g : C(Space, ℝ);  gR : g ∈ Supp R;  gL : LipschitzWith (1 * L) ⇑g
  --> rad : ∀ (x y : Space), ‖x‖ = ‖y‖ → g x = g y
  --> gN : ∫ (x : Space), normI (⇑g) x = ∫ (x : Space), normI (⇑{ toFun := fun x => |ψ x|, continuous_toFun := ⋯ }) x
  --> gA : ∫ (x : Space), attrI (⇑{ toFun := fun x => |ψ x|, continuous_toFun := ⋯ }) x ≤ ∫ (x : Space), attrI (⇑g) x
  --> gD : ∫ (p : Space × Space), coulI (⇑{ toFun := fun x => |ψ x|, continuous_toFun := ⋯ }) p ≤ ∫ (p : Space × Space), coulI (⇑g) p
  --> gT : ∀ ε > 0, ∫ (p : Space × Space), kinI ε (⇑{ toFun := fun x => |ψ x|, continuous_toFun := ⋯ }) p ≤ ∫ (p : Space × Space), kinI ε (⇑g) p
  refine ⟨R, R0, _, g, gR, gL, rad, by simpa [one] using gN, ?_⟩
  --> ⊢ energy ⇑g ≤ energy ψ
  have T := le_of_tendsto_of_tendsto (kin_limit gR gL) (kin_limit hs hL) (by
    --> ⊢ (fun ε => ∫ (x : Space) (h : Space), quot (⇑g) ε x h) ≤ᶠ[𝓝[>] 0] fun ε => ∫ (x : Space) (h : Space), quot (⇑{ toFun := ψ, continuous_toFun := ⋯ }) ε x h
    filter_upwards [self_mem_nhdsWithin] with ε (hε : 0 < ε)
    --> ε : ℝ;  hε : 0 < ε
    --> ⊢ ∫ (x : Space) (h : Space), quot (⇑g) ε x h ≤ ∫ (x : Space) (h : Space), quot (⇑{ toFun := ψ, continuous_toFun := ⋯ }) ε x h
    have := (gT ε hε).trans' (integral_mono ((good_kin R hε).1 _ hs)
      ((good_kin R hε).1 _ fun x hx => by simp [hR x hx.le]) fun p => mul_le_mul_of_nonneg_left
        (neg_le_neg (sq_le_sq.2 (abs_abs_sub_abs_le _ _))) (le_max_right _ _))
    --> this : ∫ (x : Space × Space), kinI ε (⇑{ toFun := ψ, continuous_toFun := ⋯ }) x ≤ ∫ (p : Space × Space), kinI ε (⇑g) p
    rw [kin_eq hs hε, kin_eq gR hε] at this
    --> this : -ε ^ 5 * ∫ (x : Space) (h : Space), quot … ε x h ≤ -ε ^ 5 * ∫ (x : Space) (h : Space), quot (⇑g) ε x h
    exact (mul_le_mul_left_of_neg (neg_neg_of_pos (pow_pos hε 5))).1 this)
  --> T : ∫ (x : Space) (h : Space), tent 1 ‖h‖ * (fderiv ℝ (⇑g) x) h ^ 2 ≤ ∫ (x : Space) (h : Space), tent 1 ‖h‖ * (fderiv ℝ (⇑{ toFun := ψ, continuous_toFun := ⋯ }) x) h ^ 2
  obtain ⟨c, c0, hc⟩ := tent_moment
  --> c : ℝ;  c0 : c > 0;  hc : ∀ (l : Space →L[ℝ] ℝ), ∫ (h : Space), tent 1 ‖h‖ * l h ^ 2 = c * ‖l‖ ^ 2
  simp only [hc, integral_const_mul, ← gradSq_eq, mul_le_mul_iff_right₀ c0] at T
  --> T : ∫ (a : Space), gradSq (⇑g) a ≤ ∫ (a : Space), gradSq (⇑{ toFun := ψ, continuous_toFun := ⋯ }) a
  refine (energy_eq gR).trans_le (le_trans ?_ (energy_eq hs).ge)
  --> ⊢ ((∫ (x : Space), gradSq (⇑g) x) - impurity * ∫ (x : Space), attrI (⇑g) x) - ∫ (p : Space × Space), coulI (⇑g) p ≤ ((∫ (x : Space), gradSq (⇑{ toFun := ψ, continuous_toFun := ⋯ }) x) - impurity * ∫ (x : Space), attrI (⇑{ toFun := ψ, continuous_toFun := ⋯ }) x) - ∫ (p : Space × Space), coulI (⇑{ toFun := ψ, continuous_toFun := ⋯ }) p
  simp only [one, two, ContinuousMap.coe_mk, sq_abs] at gA gD T ⊢
  --> T : ∫ (a : Space), gradSq (⇑g) a ≤ ∫ (a : Space), gradSq ψ a
  --> gA : ∫ (x : Space), ‖x‖⁻¹ * ψ x ^ 2 ≤ ∫ (x : Space), ‖x‖⁻¹ * g x ^ 2
  --> gD : ∫ (p : Space × Space), ‖p.1 - p.2‖⁻¹ * (ψ p.1 ^ 2 * ψ p.2 ^ 2) ≤ ∫ (p : Space × Space), ‖p.1 - p.2‖⁻¹ * (g p.1 ^ 2 * g p.2 ^ 2)
  --> ⊢ ((∫ (x : Space), gradSq (⇑g) x) - impurity * ∫ (x : Space), ‖x‖⁻¹ * g x ^ 2) - ∫ (p : Space × Space), ‖p.1 - p.2‖⁻¹ * (g p.1 ^ 2 * g p.2 ^ 2) ≤ ((∫ (x : Space), gradSq ψ x) - impurity * ∫ (x : Space), ‖x‖⁻¹ * ψ x ^ 2) - ∫ (p : Space × Space), ‖p.1 - p.2‖⁻¹ * (ψ p.1 ^ 2 * ψ p.2 ^ 2)
  gcongr

lemma radial (F : ℝ → ℝ) : ∫ x : Space, F ‖x‖ = 4 * π * ∫ r in Ioi 0, r ^ 2 * F r := by
  rw [integral_fun_norm_addHaar, Measure.real, EuclideanSpace.volume_ball_fin_three]
  simp [ENNReal.toReal_ofReal (show 0 ≤ π * 4 / 3 by positivity)]; ring

lemma plane (z : ℝ) {G : ℝ → ENNReal} (hG : Measurable G) :
    ∫⁻ p : ℝ × ℝ, G √(z ^ 2 + (p.1 ^ 2 + p.2 ^ 2)) = ∫⁻ s in Ioi |z|, .ofReal (2 * π * s) * G s := …  -- left out, as it's proved elsewhere

lemma spherical {F : ℝ → ℝ → ENNReal} (hF : Measurable fun p : ℝ × ℝ => F p.1 p.2) :
    ∫⁻ y : Space, F (y 0) ‖y‖ = ∫⁻ s in Ioi 0, ∫⁻ z in Ioo (-s) s, .ofReal (2 * π * s) * F z s := …  -- left out, as it's proved elsewhere

lemma shell {a s c : ℝ} (ha : 0 < a) (hs : 0 < s) (h : s ≠ a) (hc : 0 ≤ c) :
    ∫⁻ z in Ioo (-s) s, .ofReal (c / √(a ^ 2 - 2 * (a * z) + s ^ 2)) = .ofReal (2 * s * c / max a s) := by
  have le : -s ≤ s := by linarith
  have p (z) (hz : z ∈ Icc (-s) s) : 0 < a ^ 2 - 2 * (a * z) + s ^ 2 := by
    nlinarith [hz.2, sq_pos_of_ne_zero (sub_ne_zero.2 h)]
  have ct : ContinuousOn (fun z => c / √(a ^ 2 - 2 * (a * z) + s ^ 2)) (Icc (-s) s) :=
    continuousOn_const.div (by fun_prop) fun z hz => (sqrt_pos.2 (p z hz)).ne'
  rw [← ofReal_integral_eq_lintegral_ofReal (ct.integrableOn_Icc.mono_set Ioo_subset_Icc_self)
    (.of_forall fun z => by simp only [Pi.zero_apply]; positivity), ← integral_Ioc_eq_integral_Ioo,
    ← intervalIntegral.integral_of_le le, intervalIntegral.integral_eq_sub_of_hasDerivAt
      (f := fun z => -c / a * √(a ^ 2 - 2 * (a * z) + s ^ 2)) _ (ct.intervalIntegrable_of_Icc le)]
  --> ⊢ ENNReal.ofReal (-c / a * √(a ^ 2 - 2 * (a * s) + s ^ 2) - -c / a * √(a ^ 2 - 2 * (a * -s) + s ^ 2)) = …
  · congr 1
    --> ⊢ -c / a * √(a ^ 2 - 2 * (a * s) + s ^ 2) - -c / a * √(a ^ 2 - 2 * (a * -s) + s ^ 2) = 2 * s * c / max a s
    rw [show a ^ 2 - 2 * (a * s) + s ^ 2 = (a - s) ^ 2 by ring, sqrt_sq_eq_abs,
      show a ^ 2 - 2 * (a * -s) + s ^ 2 = (a + s) ^ 2 by ring, sqrt_sq (by positivity)]
    --> ⊢ -c / a * |a - s| - -c / a * (a + s) = 2 * s * c / max a s
    rcases le_total a s with u | u
    --> u : a ≤ s
    · rw [max_eq_right u, abs_of_nonpos (by linarith)]; field_simp; /-> ⊢ c * (a - s - -(a + s)) = c * a * 2 -/ ring
    --> u : s ≤ a
    · rw [max_eq_left u, abs_of_nonneg (by linarith)]; field_simp; /-> ⊢ c * (-(a - s) - -(a + s)) = c * s * 2 -/ ring
  --> ⊢ ∀ x ∈ uIcc (-s) s, HasDerivAt (fun z => -c / a * √(a ^ 2 - 2 * (a * z) + s ^ 2)) (c / √(a ^ 2 - 2 * (a * x) + s ^ 2)) x
  · intro z hz
    --> z : ℝ;  hz : z ∈ uIcc (-s) s
    --> ⊢ HasDerivAt (fun z => -c / a * √(a ^ 2 - 2 * (a * z) + s ^ 2)) (c / √(a ^ 2 - 2 * (a * z) + s ^ 2)) z
    rw [uIcc_of_le le] at hz
    --> hz : z ∈ Icc (-s) s
    refine (((((((hasDerivAt_id' z).const_mul a).const_mul 2).const_sub _).add_const _).sqrt
      (p z hz).ne').const_mul _).congr_deriv ?_
    --> ⊢ -c / a * (-(2 * (a * 1)) / (2 * √(a ^ 2 - 2 * (a * z) + s ^ 2))) = c / √(a ^ 2 - 2 * (a * z) + s ^ 2)
    field_simp

/-- Newton's theorem. -/
lemma newton {ρ : ℝ → ℝ} (hρ : Continuous ρ) (h0 : ∀ r, 0 ≤ ρ r) {x : Space} (hx : x ≠ 0) :
    ∫ y, ρ ‖y‖ / ‖x - y‖ = 4 * π * ∫ s in Ioi 0, s ^ 2 * ρ s / max ‖x‖ s := by
  have ha := norm_pos_iff.2 hx
  --> ha : 0 < ‖x‖
  have := rotate x fun t s => ρ s / √(‖x‖ ^ 2 - 2 * t + s ^ 2)
  --> this : ∫ (y : Space), ρ ‖y‖ / √(‖x‖ ^ 2 - 2 * inner ℝ x y + ‖y‖ ^ 2) = ∫ (y : Space), ρ ‖y‖ / √(‖x‖ ^ 2 - 2 * (‖x‖ * y.ofLp 0) + ‖y‖ ^ 2)
  simp only [← norm_sub_sq_real, sqrt_sq (norm_nonneg _)] at this
  --> this : ∫ (y : Space), ρ ‖y‖ / ‖x - y‖ = ∫ (y : Space), ρ ‖y‖ / √(‖x‖ ^ 2 - 2 * (‖x‖ * y.ofLp 0) + ‖y‖ ^ 2)
  rw [this, ← integral_const_mul, integral_eq_lintegral_of_nonneg_ae, integral_eq_lintegral_of_nonneg_ae,
    spherical (F := fun z s => .ofReal (ρ s / √(‖x‖ ^ 2 - 2 * (‖x‖ * z) + s ^ 2))) (by fun_prop)]
  --> ⊢ (∫⁻ (s : ℝ) in Ioi 0, ∫⁻ (z : ℝ) in Ioo (-s) s, ENNReal.ofReal (2 * π * s) * ENNReal.ofReal (ρ s / √(‖x‖ ^ 2 - 2 * (‖x‖ * z) + s ^ 2))).toReal = (∫⁻ (a : ℝ) in Ioi 0, ENNReal.ofReal (4 * π * (a ^ 2 * ρ a / max ‖x‖ a))).toReal
  · congr 1
    --> ⊢ ∫⁻ (s : ℝ) in Ioi 0, … = ∫⁻ (a : ℝ) in Ioi 0, …
    refine setLIntegral_congr_fun_ae measurableSet_Ioi ?_
    --> ⊢ ∀ᵐ (x_1 : ℝ), x_1 ∈ Ioi 0 → ∫⁻ (z : ℝ) in Ioo (-x_1) x_1, ENNReal.ofReal (2 * π * x_1) * ENNReal.ofReal (ρ x_1 / √(‖x‖ ^ 2 - 2 * (‖x‖ * z) + x_1 ^ 2)) = ENNReal.ofReal (4 * π * (x_1 ^ 2 * ρ x_1 / max ‖x‖ x_1))
    filter_upwards [Measure.ae_ne _ ‖x‖] with s h (hs : 0 < s)
    --> s : ℝ;  h : s ≠ ‖x‖;  hs : 0 < s
    --> ⊢ ∫⁻ (z : ℝ) in Ioo (-s) s, ENNReal.ofReal (2 * π * s) * ENNReal.ofReal (ρ s / √(‖x‖ ^ 2 - 2 * (‖x‖ * z) + s ^ 2)) = ENNReal.ofReal (4 * π * (s ^ 2 * ρ s / max ‖x‖ s))
    have := h0 s
    --> this : 0 ≤ ρ s
    simp only [← ENNReal.ofReal_mul (show 0 ≤ 2 * π * s by positivity), ← mul_div_assoc]
    --> ⊢ ∫⁻ (z : ℝ) in Ioo (-s) s, ENNReal.ofReal (2 * π * s * ρ s / √(‖x‖ ^ 2 - 2 * (‖x‖ * z) + s ^ 2)) = ENNReal.ofReal (4 * π * (s ^ 2 * ρ s) / max ‖x‖ s)
    rw [shell ha hs h (by positivity)]; congr 1; /-> ⊢ 2 * s * (2 * π * s * ρ s) / max ‖x‖ s = 4 * π * (s ^ 2 * ρ s) / max ‖x‖ s -/ ring
  --> ⊢ 0 ≤ᵐ[volume.restrict (Ioi 0)] fun a => 4 * π * (a ^ 2 * ρ a / max ‖x‖ a)
  · exact .of_forall fun s => by have := h0 s; simp only [Pi.zero_apply]; /-> s : ℝ;  this : 0 ≤ ρ s  ⊢ 0 ≤ 4 * π * (s ^ 2 * ρ s / max ‖x‖ s) -/ positivity
  --> ⊢ AEStronglyMeasurable (fun a => 4 * π * (a ^ 2 * ρ a / max ‖x‖ a)) (volume.restrict (Ioi 0))
  · exact Measurable.aestronglyMeasurable (by fun_prop)
  --> ⊢ 0 ≤ᵐ[volume] fun y => ρ ‖y‖ / √(‖x‖ ^ 2 - 2 * (‖x‖ * y.ofLp 0) + ‖y‖ ^ 2)
  · exact .of_forall fun y => div_nonneg (h0 _) (sqrt_nonneg _)
  --> ⊢ AEStronglyMeasurable (fun y => ρ ‖y‖ / √(‖x‖ ^ 2 - 2 * (‖x‖ * y.ofLp 0) + ‖y‖ ^ 2)) volume
  · exact Measurable.aestronglyMeasurable (by fun_prop)

/-- The charge within the radius `r`, for the state `g(|x|)/√(4π)`. -/
def mass (g : ℝ → ℝ) (r : ℝ) : ℝ := ∫ s in 0..r, s ^ 2 * g s ^ 2
def total (g : ℝ → ℝ) : ℝ := ∫ r in Ioi 0, r ^ 2 * g r ^ 2
def pot (g : ℝ → ℝ) : ℝ := ∫ r in Ioi 0, r * ((impurity + 2 * mass g r) * g r ^ 2)
/-- The radial energy. -/
def En (g : ℝ → ℝ) : ℝ := total (deriv g) - pot g

lemma prim {f : ℝ → ℝ} (hf : Continuous f) (a r : ℝ) : HasDerivAt (fun r => ∫ s in a..r, f s) (f r) r :=
  (hf.integral_hasStrictDerivAt a r).hasDerivAt

lemma mass_deriv {g} (hg : Continuous g) (r) : HasDerivAt (mass g) (r ^ 2 * g r ^ 2) r :=
  prim (f := fun r => r ^ 2 * g r ^ 2) (by fun_prop) 0 r

lemma cont_of_deriv {f f' : ℝ → ℝ} (h : ∀ r, HasDerivAt f (f' r) r) : Continuous f :=
  continuous_iff_continuousAt.2 fun r => (h r).continuousAt

lemma mass_cont {g} (hg : Continuous g) : Continuous (mass g) := cont_of_deriv (mass_deriv hg)

@[simp] lemma mass_zero (g) : mass g 0 = 0 := by simp [mass]

lemma cut {f : ℝ → ℝ} {R} (R0 : 0 ≤ R) (h : ∀ r, R < r → f r = 0) : ∫ r in Ioi 0, f r = ∫ r in 0..R, f r := by
  rw [intervalIntegral.integral_of_le R0]
  exact setIntegral_eq_of_subset_of_forall_sdiff_eq_zero measurableSet_Ioi Ioc_subset_Ioi_self
    fun r hr => h r (not_le.1 fun u => hr.2 ⟨hr.1, u⟩)

lemma radial_grad (g : ℝ → ℝ) {x : Space} (hx : x ≠ 0) : gradSq (fun x => g ‖x‖) x = deriv g ‖x‖ ^ 2 := by
  have n : DifferentiableAt ℝ (‖·‖) x := differentiableAt_id.norm ℝ hx
  have p := norm_pos_iff.2 hx
  --> p : 0 < ‖x‖
  rw [gradSq_eq]
  --> ⊢ ‖fderiv ℝ (fun x => g ‖x‖) x‖ ^ 2 = deriv g ‖x‖ ^ 2
  by_cases h : DifferentiableAt ℝ g ‖x‖
  --> h : DifferentiableAt ℝ g ‖x‖
  · rw [show fderiv ℝ (fun x => g ‖x‖) x = _ from (h.hasDerivAt.comp_hasFDerivAt x n.hasFDerivAt).fderiv,
      norm_smul, norm_fderiv_norm n]; /-> ⊢ (‖deriv g ‖x‖‖ * 1) ^ 2 = deriv g ‖x‖ ^ 2 -/ simp
  --> h : ¬DifferentiableAt ℝ g ‖x‖
  · rw [deriv_zero_of_not_differentiableAt h, fderiv_zero_of_not_differentiableAt, norm_zero]
    --> ⊢ ¬DifferentiableAt ℝ (fun x => g ‖x‖) x
    refine fun d => h ?_
    --> d : DifferentiableAt ℝ (fun x => g ‖x‖) x  ⊢ DifferentiableAt ℝ g ‖x‖
    have e : x = (‖x‖ / ‖x‖) • x := by simp [p.ne']
    rw [e] at d
    --> d : DifferentiableAt ℝ (fun x => g ‖x‖) ((‖x‖ / ‖x‖) • x)
    refine (d.comp (f := fun t : ℝ => (t / ‖x‖) • x) ‖x‖ (by fun_prop)).congr_of_eventuallyEq ?_
    --> ⊢ g =ᶠ[𝓝 ‖x‖] (fun x => g ‖x‖) ∘ fun t => (t / ‖x‖) • x
    filter_upwards [lt_mem_nhds p] with t ht
    --> t : ℝ;  ht : 0 < t  ⊢ g t = ((fun x => g ‖x‖) ∘ fun t => (t / ‖x‖) • x) t
    simp [norm_smul, p.ne', abs_of_pos ht]

def lift (g : ℝ → ℝ) (x : Space) : ℝ := g ‖x‖ / √(4 * π)

lemma sq4 : √(4 * π) ^ 2 = 4 * π := sq_sqrt (by positivity)

lemma radial' (g w : ℝ → ℝ) : ∫ x, lift g x ^ 2 * w ‖x‖ = ∫ r in Ioi 0, r ^ 2 * g r ^ 2 * w r := by
  refine (radial fun r => (g r / √(4 * π)) ^ 2 * w r).trans ?_
  --> ⊢ 4 * π * ∫ (r : ℝ) in Ioi 0, r ^ 2 * ((g r / √(4 * π)) ^ 2 * w r) = ∫ (r : ℝ) in Ioi 0, r ^ 2 * g r ^ 2 * w r
  rw [← integral_const_mul]; congr 1; funext r
  --> r : ℝ  ⊢ 4 * π * (r ^ 2 * ((g r / √(4 * π)) ^ 2 * w r)) = r ^ 2 * g r ^ 2 * w r
  rw [div_pow, sq4]; /-> ⊢ 4 * π * (r ^ 2 * (g r ^ 2 / (4 * π) * w r)) = r ^ 2 * g r ^ 2 * w r -/ field_simp

lemma lift_norm (g) : ∫ x, lift g x ^ 2 = total g := by simpa [total] using radial' g fun _ => 1

theorem lift_energy {g R} (hg : Continuous g) (R0 : 0 ≤ R) (hR : ∀ r, R < r → g r = 0) : energy (lift g) = En g := by
  have mc := mass_cont hg
  --> mc : Continuous (mass g)
  have T : ∫ x, gradSq (lift g) x = total (deriv g) := by
    rw [← lift_norm]; apply integral_congr_ae
    --> ⊢ gradSq (lift g) =ᵐ[volume] fun a => lift (deriv g) a ^ 2
    filter_upwards [Measure.ae_ne _ 0] with x hx
    --> x : Space;  hx : x ≠ 0  ⊢ gradSq (lift g) x = lift (deriv g) x ^ 2
    exact (radial_grad (fun r => g r / √(4 * π)) hx).trans (by rw [deriv_div_const]; /-> ⊢ (deriv g ‖x‖ / √(4 * π)) ^ 2 = lift (deriv g) x ^ 2 -/ rfl)
  have A : ∫ x, lift g x ^ 2 / ‖x‖ = ∫ r in 0..R, r * g r ^ 2 := by
    refine (radial' g (·⁻¹)).trans ?_
    --> ⊢ ∫ (r : ℝ) in Ioi 0, r ^ 2 * g r ^ 2 * r⁻¹ = ∫ (r : ℝ) in 0..R, r * g r ^ 2
    rw [cut R0 fun r hr => by simp [hR r hr]]; congr 1; funext r; /-> r : ℝ  ⊢ r ^ 2 * g r ^ 2 * r⁻¹ = r * g r ^ 2 -/ field_simp
  let V (r) := ∫ s in Ioi 0, s ^ 2 * g s ^ 2 / max r s
  let J (r) := ∫ s in R..r, s * g s ^ 2
  have dJ (r) : HasDerivAt J (r * g r ^ 2) r := prim (f := fun r => r * g r ^ 2) (by fun_prop) R r
  have cJ := cont_of_deriv dJ
  --> cJ : Continuous J
  have hV (r) (hr : r ∈ Ioc 0 R) : V r = mass g r / r - J r := by
    have c : Continuous fun s => s ^ 2 * g s ^ 2 / max r s :=
      .div (by fun_prop) (by fun_prop) fun s => (lt_max_of_lt_left hr.1).ne'
    simp only [V, J, mass]
    --> ⊢ ∫ (s : ℝ) in Ioi 0, s ^ 2 * g s ^ 2 / max r s = (∫ (s : ℝ) in 0..r, s ^ 2 * g s ^ 2) / r - ∫ (s : ℝ) in R..r, s * g s ^ 2
    rw [cut R0 fun r hr => by simp [hR r hr], ← intervalIntegral.integral_add_adjacent_intervals
      (c.intervalIntegrable 0 r) (c.intervalIntegrable r R), intervalIntegral.integral_symm r R, sub_neg_eq_add,
      ← intervalIntegral.integral_div]
    --> ⊢ (∫ (x : ℝ) in 0..r, x ^ 2 * g x ^ 2 / max r x) + ∫ (x : ℝ) in r..R, x ^ 2 * g x ^ 2 / max r x = (∫ (x : ℝ) in 0..r, x ^ 2 * g x ^ 2 / r) + ∫ (x : ℝ) in r..R, x * g x ^ 2
    congr 1 <;> refine intervalIntegral.integral_congr fun s hs => ?_
    --> s : ℝ;  hs : s ∈ uIcc 0 r  ⊢ s ^ 2 * g s ^ 2 / max r s = s ^ 2 * g s ^ 2 / r
    · rw [uIcc_of_le hr.1.le] at hs; /-> hs : s ∈ Icc 0 r -/ simp only [max_eq_left hs.2]
    --> s : ℝ;  hs : s ∈ uIcc r R  ⊢ s ^ 2 * g s ^ 2 / max r s = s * g s ^ 2
    · rw [uIcc_of_le hr.2] at hs; simp only [max_eq_right hs.1]; /-> hs : s ∈ Icc r R  ⊢ s ^ 2 * g s ^ 2 / s = s * g s ^ 2 -/ field_simp
  have parts := intervalIntegral.integral_eq_sub_of_hasDerivAt (a := 0) (b := R)
    (fun r _ => (mass_deriv hg r).fun_mul (dJ r)) (Continuous.intervalIntegrable (by fun_prop) _ _)
  --> parts : ∫ (y : ℝ) in 0..R, y ^ 2 * g y ^ 2 * J y + mass g y * (y * g y ^ 2) = mass g R * J R - mass g 0 * J 0
  have D : ∫ x, ∫ y, lift g x ^ 2 * lift g y ^ 2 / ‖x - y‖ = ∫ r in 0..R, 2 * mass g r * r * g r ^ 2 := calc
    _ = ∫ x, lift g x ^ 2 * V ‖x‖ := by
      apply integral_congr_ae
      --> ⊢ (fun a => ∫ (y : Space), lift g a ^ 2 * lift g y ^ 2 / ‖a - y‖) =ᵐ[volume] fun a => lift g a ^ 2 * V ‖a‖
      filter_upwards [Measure.ae_ne _ 0] with x hx
      --> x : Space;  hx : x ≠ 0  ⊢ ∫ (y : Space), lift g x ^ 2 * lift g y ^ 2 / ‖x - y‖ = lift g x ^ 2 * V ‖x‖
      simp only [mul_div_assoc, integral_const_mul]; congr 1
      --> ⊢ ∫ (a : Space), lift g a ^ 2 / ‖x - a‖ = V ‖x‖
      refine (newton (ρ := fun r => (g r / √(4 * π)) ^ 2) (by fun_prop) (fun _ => sq_nonneg _) hx).trans ?_
      --> ⊢ 4 * π * ∫ (s : ℝ) in Ioi 0, s ^ 2 * (g s / √(4 * π)) ^ 2 / max ‖x‖ s = V ‖x‖
      rw [← integral_const_mul]; congr 1; funext r
      --> r : ℝ  ⊢ 4 * π * (r ^ 2 * (g r / √(4 * π)) ^ 2 / max ‖x‖ r) = r ^ 2 * g r ^ 2 / max ‖x‖ r
      rw [div_pow, sq4]; /-> ⊢ 4 * π * (r ^ 2 * (g r ^ 2 / (4 * π)) / max ‖x‖ r) = r ^ 2 * g r ^ 2 / max ‖x‖ r -/ field_simp
    _ = ∫ r in 0..R, 2 * mass g r * r * g r ^ 2 - (r ^ 2 * g r ^ 2 * J r + mass g r * (r * g r ^ 2)) := by
      rw [radial', cut R0 fun r hr => by simp [hR r hr]]
      --> ⊢ ∫ (r : ℝ) in 0..R, r ^ 2 * g r ^ 2 * V r = …
      refine intervalIntegral.integral_congr_ae (.of_forall fun r hr => ?_)
      --> r : ℝ;  hr : r ∈ uIoc 0 R
      --> ⊢ r ^ 2 * g r ^ 2 * V r = 2 * mass g r * r * g r ^ 2 - (r ^ 2 * g r ^ 2 * J r + mass g r * (r * g r ^ 2))
      rw [uIoc_of_le R0] at hr
      --> hr : r ∈ Ioc 0 R
      have := hr.1
      --> this : 0 < r
      rw [hV r hr]; field_simp; /-> ⊢ g r ^ 2 * (mass g r - r * J r) = g r ^ 2 * (mass g r * 2 - (r * J r + mass g r)) -/ ring
    _ = _ := by
      rw [intervalIntegral.integral_sub, parts]; /-> ⊢ (∫ (x : ℝ) in 0..R, 2 * mass g x * x * g x ^ 2) - (mass g R * J R - mass g 0 * J 0) = … -/ simp [J]
      --> ⊢ IntervalIntegrable (fun r => 2 * mass g r * r * g r ^ 2) volume 0 R
      all_goals exact Continuous.intervalIntegrable (by fun_prop) _ _
  rw [energy, T, A, D, En, pot, cut R0 fun r hr => by simp [hR r hr], sub_sub,
    ← intervalIntegral.integral_const_mul, ← intervalIntegral.integral_add]
  --> ⊢ total (deriv g) - ∫ (x : ℝ) in 0..R, impurity * (x * g x ^ 2) + 2 * mass g x * x * g x ^ 2 = total (deriv g) - ∫ (r : ℝ) in 0..R, r * ((impurity + 2 * mass g r) * g r ^ 2)
  · congr 2; funext r; /-> r : ℝ  ⊢ impurity * (r * g r ^ 2) + 2 * mass g r * r * g r ^ 2 = r * ((impurity + 2 * mass g r) * g r ^ 2) -/ ring
  --> ⊢ IntervalIntegrable (fun x => impurity * (x * g x ^ 2)) volume 0 R
  all_goals exact Continuous.intervalIntegrable (by fun_prop) _ _

/-- Step 1: a bound for radial Lipschitz functions is a bound for every state. -/
theorem claim_of_radial (hβ : 0 ≤ impurity) {B : ℝ}
    (h : ∀ g L R, 0 < R → LipschitzWith L g → (∀ r, R ≤ r → g r = 0) → total g = 1 → B ≤ En g) : Claim B := by
  intro ψ h1 h2 h3
  --> ψ : Space → ℝ;  h1 : ContDiff ℝ (↑⊤) ψ;  h2 : HasCompactSupport ψ;  h3 : ∫ (x : Space), ψ x ^ 2 = 1
  --> ⊢ B ≤ energy ψ
  obtain ⟨R, R0, L, f, fR, fL, rad, fN, fE⟩ := rearrange hβ h1 h2
  --> R : ℝ;  R0 : R > 0;  L : NNReal;  f : C(Space, ℝ);  fR : f ∈ Supp R;  fL : LipschitzWith L ⇑f
  --> rad : ∀ (x y : Space), ‖x‖ = ‖y‖ → f x = f y;  fN : ∫ (x : Space), f x ^ 2 = ∫ (x : Space), ψ x ^ 2
  --> fE : energy ⇑f ≤ energy ψ
  let g (r : ℝ) := √(4 * π) * f (r • axis)
  have e : ⇑f = lift g := by
    funext x
    --> x : Space  ⊢ f x = lift g x
    simp only [lift, g]; rw [rad (‖x‖ • axis) x (by simp [norm_smul])]; /-> ⊢ f x = √(4 * π) * f x / √(4 * π) -/ field_simp
  have gL : LipschitzWith _ g := (lipschitzWith_smul √(4 * π)).comp
    (fL.comp (ContinuousLinearMap.toSpanSingleton ℝ axis).lipschitz)
  --> gL : LipschitzWith (‖√(4 * π)‖₊ * (L * ‖ContinuousLinearMap.toSpanSingleton ℝ axis‖₊)) g
  have gR (r) (hr : R < r) : g r = 0 := by
    simp only [g]; /-> ⊢ √(4 * π) * f (r • axis) = 0 -/ rw [fR _ (by simpa [norm_smul] using hr.trans_le (le_abs_self r)), mul_zero]
  rw [e, lift_energy gL.continuous R0.le gR] at fE
  --> fE : En g ≤ energy ψ
  rw [e, lift_norm, h3] at fN
  --> fN : total g = 1
  exact (h g _ (R + 1) (by linarith) gL (fun r hr => gR r (by linarith)) fN).trans fE

end Pekar
end

/-! ## Step 2. Match radii that enclose equal charge, and complete two squares -/

noncomputable section
namespace Pekar

lemma absCont {f f' : ℝ → ℝ} {R} (R0 : 0 ≤ R) (h : ∀ r ∈ Icc 0 R, HasDerivAt f (f' r) r)
    (c : ∀ r ∈ Icc 0 R, ContinuousAt f' r) : AbsolutelyContinuousOnInterval f 0 R := by
  obtain ⟨C, hC⟩ := isCompact_Icc.exists_bound_of_continuousOn fun r hr => (c r hr).continuousWithinAt
  --> C : ℝ;  hC : ∀ x ∈ Icc 0 R, ‖f' x‖ ≤ C
  refine LipschitzOnWith.absolutelyContinuousOnInterval (K := C.toNNReal) ?_
  --> ⊢ LipschitzOnWith C.toNNReal f (uIcc 0 R)
  rw [uIcc_of_le R0]
  --> ⊢ LipschitzOnWith C.toNNReal f (Icc 0 R)
  exact (convex_Icc 0 R).lipschitzOnWith_of_nnnorm_hasDerivWithin_le (fun r hr => (h r hr).hasDerivWithinAt)
    fun r hr => NNReal.coe_le_coe.1 ((hC r hr).trans (Real.le_coe_toNNReal C))

/-- Integrate a pointwise inequality that contains the total derivative of `g² W + V`. -/
lemma integrate {g W W' V V' F : ℝ → ℝ} {L R l} (R0 : 0 ≤ R) (gL : LipschitzWith L g) (hF : Continuous F)
    (dW : ∀ r ∈ Icc 0 R, HasDerivAt W (W' r) r) (dV : ∀ r ∈ Icc 0 R, HasDerivAt V (V' r) r)
    (c : ∀ r ∈ Icc 0 R, ContinuousAt W' r ∧ ContinuousAt V' r)
    (h : ∀ r ∈ Icc 0 R, ∀ p, F r ≤ l * (r ^ 2 * p ^ 2) + (2 * g r * p * W r + g r ^ 2 * W' r + V' r)) :
    ∫ r in 0..R, F r ≤ l * (∫ r in 0..R, r ^ 2 * deriv g r ^ 2) + ((g R * g R * W R + V R) - (g 0 * g 0 * W 0 + V 0)) := by
  have ag : AbsolutelyContinuousOnInterval g 0 R := gL.lipschitzOnWith.absolutelyContinuousOnInterval
  have S := ((ag.mul ag).mul (absCont R0 dW fun r hr => (c r hr).1)).add (absCont R0 dV fun r hr => (c r hr).2)
  --> S : AbsolutelyContinuousOnInterval (g * g * W + V) 0 R
  have T : IntervalIntegrable (fun r => r ^ 2 * deriv g r ^ 2) volume 0 R := by
    refine (Continuous.intervalIntegrable (u := fun r : ℝ => r ^ 2 * L ^ 2) (by fun_prop) 0 R).mono_fun'
      (Measurable.aestronglyMeasurable (by fun_prop)) (.of_forall fun r => ?_)
    --> r : ℝ  ⊢ (fun x => ‖x ^ 2 * deriv g x ^ 2‖) r ≤ (fun r => r ^ 2 * ↑L ^ 2) r
    simp only [norm_mul, Real.norm_of_nonneg (sq_nonneg r)]; rw [norm_pow]; gcongr
    --> ⊢ ‖deriv g r‖ ≤ ↑L
    exact norm_deriv_le_of_lipschitz gL
  refine (intervalIntegral.integral_mono_ae_restrict R0 (hF.intervalIntegrable _ _)
    ((T.const_mul l).add S.intervalIntegrable_deriv) ?_).trans_eq ?_
  --> ⊢ F ≤ᵐ[volume.restrict (Icc 0 R)] fun x => l * (x ^ 2 * deriv g x ^ 2) + deriv (g * g * W + V) x
  · filter_upwards [ae_restrict_mem measurableSet_Icc, ae_restrict_of_ae gL.ae_differentiableAt] with r hr d
    --> r : ℝ;  hr : r ∈ Icc 0 R;  d : DifferentiableAt ℝ g r
    --> ⊢ F r ≤ l * (r ^ 2 * deriv g r ^ 2) + deriv (g * g * W + V) r
    rw [(((d.hasDerivAt.mul d.hasDerivAt).mul (dW r hr)).add (dV r hr)).deriv, Pi.mul_apply]
    --> ⊢ F r ≤ l * (r ^ 2 * deriv g r ^ 2) + ((deriv g r * g r + g r * deriv g r) * W r + g r * g r * W' r + V' r)
    linarith [h r hr (deriv g r)]
  --> ⊢ ∫ (u : ℝ) in 0..R, l * (u ^ 2 * deriv g u ^ 2) + deriv (g * g * W + V) u = …
  · rw [intervalIntegral.integral_add (T.const_mul l) S.intervalIntegrable_deriv, S.integral_deriv_eq_sub,
      intervalIntegral.integral_const_mul]; /-> ⊢ (l * ∫ (x : ℝ) in 0..R, x ^ 2 * deriv g x ^ 2) + ((g * g * W + V) R - (g * g * W + V) 0) = … -/ rfl

lemma mass_mono {g} (hg : Continuous g) : Monotone (mass g) :=
  monotone_of_hasDerivAt_nonneg (mass_deriv hg) fun r => by simp only [Pi.zero_apply]; positivity

lemma mass_nonneg {g r} (hg : Continuous g) (hr : 0 ≤ r) : 0 ≤ mass g r := mass_zero g ▸ mass_mono hg hr

lemma mass_inverse {ψ} (hψ : Continuous ψ) (pos : ∀ r > 0, 0 < ψ r) (h1 : Tendsto (mass ψ) atTop (𝓝 1)) :
    ∃ τ : ℝ → ℝ, (∀ r > 0, 0 < mass ψ r ∧ τ (mass ψ r) = r) ∧
      ∀ y ∈ Ioo 0 1, 0 < τ y ∧ mass ψ (τ y) = y ∧ HasDerivAt τ (τ y ^ 2 * ψ (τ y) ^ 2)⁻¹ y := by
  have sm : StrictMonoOn (mass ψ) (Ici 0) := strictMonoOn_of_deriv_pos (convex_Ici 0) (mass_cont hψ).continuousOn
    fun r hr => by
      --> r : ℝ;  hr : r ∈ interior (Ici 0)  ⊢ 0 < deriv (mass ψ) r
      rw [interior_Ici, mem_Ioi] at hr
      --> hr : 0 < r
      have := pos r hr
      --> this : 0 < ψ r
      rw [(mass_deriv hψ r).deriv]; /-> ⊢ 0 < r ^ 2 * ψ r ^ 2 -/ positivity
  have inv (r : ℝ) (hr : 0 < r) := sm.injOn.leftInvOn_invFunOn hr.le
  --> inv : ∀ (r : ℝ), 0 < r → Function.invFunOn (mass ψ) (Ici 0) (mass ψ r) = r
  refine ⟨Function.invFunOn (mass ψ) (Ici 0), fun r hr => ⟨by simpa using sm (le_refl (0 : ℝ)) hr.le hr, inv r hr⟩, fun y hy => ?_⟩
  --> y : ℝ;  hy : y ∈ Ioo 0 1
  --> ⊢ 0 < Function.invFunOn (mass ψ) (Ici 0) y ∧ mass ψ (Function.invFunOn (mass ψ) (Ici 0) y) = y ∧ HasDerivAt (Function.invFunOn (mass ψ) (Ici 0)) (Function.invFunOn (mass ψ) (Ici 0) y ^ 2 * ψ (Function.invFunOn (mass ψ) (Ici 0) y) ^ 2)⁻¹ y
  obtain ⟨R, hR, R0⟩ := ((h1.eventually (lt_mem_nhds hy.2)).and (eventually_ge_atTop 0)).exists
  --> R : ℝ;  hR : y < mass ψ R;  R0 : 0 ≤ R
  obtain ⟨r, ⟨hr, -⟩, rfl⟩ := intermediate_value_Ioo R0 (mass_cont hψ).continuousOn ⟨by simpa using hy.1, hR⟩
  --> r : ℝ;  hr : 0 < r;  hy : mass ψ r ∈ Ioo 0 1;  hR : mass ψ r < mass ψ R
  --> ⊢ 0 < Function.invFunOn (mass ψ) (Ici 0) (mass ψ r) ∧ mass ψ (Function.invFunOn (mass ψ) (Ici 0) (mass ψ r)) = mass ψ r ∧ HasDerivAt … (Function.invFunOn (mass ψ) (Ici 0) (mass ψ r) ^ 2 * ψ (Function.invFunOn (mass ψ) (Ici 0) (mass ψ r)) ^ 2)⁻¹ (mass ψ r)
  have := pos r hr
  --> this : 0 < ψ r
  rw [inv r hr]
  --> ⊢ 0 < r ∧ mass ψ r = mass ψ r ∧ HasDerivAt (Function.invFunOn (mass ψ) (Ici 0)) (r ^ 2 * ψ r ^ 2)⁻¹ (mass ψ r)
  refine ⟨hr, rfl, (HasStrictDerivAt.to_local_left_inverse (f := mass ψ)
    (Continuous.integral_hasStrictDerivAt (f := fun r => r ^ 2 * ψ r ^ 2) (by fun_prop) 0 r) (by positivity) ?_).hasDerivAt⟩
  --> ⊢ ∀ᶠ (x : ℝ) in 𝓝 r, Function.invFunOn (mass ψ) (Ici 0) (mass ψ x) = x
  filter_upwards [lt_mem_nhds hr] with s hs using inv s hs

/-- Step 2: if `P' = -(β + 2m) ψ²` and `G' = P/(rψ)²`, then every state has energy at least `-∫ (G r ψ)²`. -/
theorem two_squares (hβ : 0 ≤ impurity) {ψ P G A : ℝ → ℝ} {B} (hψ : Continuous ψ) (pos : ∀ r > 0, 0 < ψ r)
    (h1 : Tendsto (mass ψ) atTop (𝓝 1))
    (dP : ∀ r, HasDerivAt P (-((impurity + 2 * mass ψ r) * ψ r ^ 2)) r) (P0 : ∀ r > 0, 0 ≤ P r)
    (dG : ∀ r > 0, HasDerivAt G (P r / (r ^ 2 * ψ r ^ 2)) r)
    (dA : ∀ r > 0, HasDerivAt A (G r ^ 2 * (r ^ 2 * ψ r ^ 2)) r)
    (hB : ∀ a > 0, ∀ b > 0, B ≤ A a - A b) : Claim B := by
  refine claim_of_radial hβ fun g L R R0 gL gR gN => ?_
  --> g : ℝ → ℝ;  L : NNReal;  R : ℝ;  R0 : 0 < R;  gL : LipschitzWith L g;  gR : ∀ (r : ℝ), R ≤ r → g r = 0
  --> gN : total g = 1  ⊢ B ≤ En g
  obtain ⟨τ, τ1, τ2⟩ := mass_inverse hψ pos h1
  --> τ : ℝ → ℝ;  τ1 : ∀ r > 0, 0 < mass ψ r ∧ τ (mass ψ r) = r
  --> τ2 : ∀ y ∈ Ioo 0 1, 0 < τ y ∧ mass ψ (τ y) = y ∧ HasDerivAt τ (τ y ^ 2 * ψ (τ y) ^ 2)⁻¹ y
  have hg := gL.continuous
  --> hg : Continuous g
  have cM := mass_cont hg
  --> cM : Continuous (mass g)
  have cm := mass_cont hψ
  --> cm : Continuous (mass ψ)
  have cP := cont_of_deriv dP
  --> cP : Continuous P
  have MR : mass g R = 1 := by rwa [total, cut R0.le fun r hr => by simp [gR r hr.le]] at gN
  let f (r) := (impurity + 2 * mass g r) * g r ^ 2
  have key (a : ℝ) (a0 : 0 < a) (ha : mass ψ a < 1 / 2) :
      (1 - 2 * mass ψ a) ^ 2 * (pot g - a * ∫ r in 0..R, f r) ≤ (1 - 2 * mass ψ a) * total (deriv g) - B + a * P a := by
    obtain ⟨m0, τa⟩ := τ1 a a0
    --> m0 : 0 < mass ψ a;  τa : τ (mass ψ a) = a
    generalize hl : 1 - 2 * mass ψ a = l
    --> l : ℝ;  hl : 1 - 2 * mass ψ a = l
    --> ⊢ l ^ 2 * (pot g - a * ∫ (r : ℝ) in 0..R, f r) ≤ l * total (deriv g) - B + a * P a
    have l0 : 0 < l := by linarith
    obtain ⟨t, t0, ht⟩ : ∃ t : ℝ → ℝ, t 0 = a ∧ ∀ r ∈ Icc 0 R, 0 < t r ∧ mass ψ (t r) = mass ψ a + l * mass g r ∧
        HasDerivAt t ((t r ^ 2 * ψ (t r) ^ 2)⁻¹ * (l * (r ^ 2 * g r ^ 2))) r := by
      refine ⟨fun r => τ (mass ψ a + l * mass g r), by simpa using τa, fun r hr => ?_⟩
      --> r : ℝ;  hr : r ∈ Icc 0 R
      --> ⊢ 0 < (fun r => τ (mass ψ a + l * mass g r)) r ∧ mass ψ ((fun r => τ (mass ψ a + l * mass g r)) r) = mass ψ a + l * mass g r ∧ HasDerivAt (fun r => τ (mass ψ a + l * mass g r)) (((fun r => τ (mass ψ a + l * mass g r)) r ^ 2 * ψ ((fun r => τ (mass ψ a + l * mass g r)) r) ^ 2)⁻¹ * (l * (r ^ 2 * g r ^ 2))) r
      have u := mass_nonneg hg hr.1
      --> u : 0 ≤ mass g r
      have v := (mass_mono hg hr.2).trans_eq MR
      --> v : mass g r ≤ 1
      obtain ⟨x, y, z⟩ := τ2 (mass ψ a + l * mass g r) ⟨by positivity, by nlinarith⟩
      --> x : 0 < τ (mass ψ a + l * mass g r)
      --> y : mass ψ (τ (mass ψ a + l * mass g r)) = mass ψ a + l * mass g r
      --> z : HasDerivAt τ (τ (mass ψ a + l * mass g r) ^ 2 * ψ (τ (mass ψ a + l * mass g r)) ^ 2)⁻¹ (mass ψ a + l * mass g r)
      exact ⟨x, y, z.comp r (((mass_deriv hg r).const_mul l).const_add _)⟩
    have dt (r hr) := (ht r hr).2.2
    --> dt : ∀ r ∈ Icc 0 R, HasDerivAt t ((t r ^ 2 * ψ (t r) ^ 2)⁻¹ * (l * (r ^ 2 * g r ^ 2))) r
    have := integrate (l := l) (F := fun r => l ^ 2 * (r * f r - a * f r))
      (W := fun r => l * (r ^ 2 * G (t r) + r)) (V := fun r => A (t r) - t r ^ 2 * P (t r) / (r + a)) R0.le gL (by fun_prop)
      (fun r hr => (((hasDerivAt_pow 2 r).fun_mul ((dG _ (ht r hr).1).comp r (dt r hr))).fun_add (hasDerivAt_id' r)).const_mul l)
      (fun r hr => ((dA _ (ht r hr).1).comp r (dt r hr)).fun_sub ((((dt r hr).fun_pow 2).fun_mul ((dP _).comp r (dt r hr))).fun_div
        ((hasDerivAt_id' r).add_const a) (by linarith [hr.1])))
      (fun r hr => by
        --> r : ℝ;  hr : r ∈ Icc 0 R  ⊢ (long)
        have r0 := hr.1
        --> r0 : 0 ≤ r  ⊢ (long)
        have tp := (ht r hr).1
        --> tp : 0 < t r  ⊢ (long)
        have := pos _ tp
        --> this : 0 < ψ (t r)  ⊢ (long)
        have := (dt r hr).continuousAt
        --> this : ContinuousAt t r  ⊢ (long)
        have := (dG _ tp).continuousAt
        --> this : ContinuousAt G (t r)  ⊢ (long)
        simp only [Function.comp]
        constructor <;> fun_prop (disch := positivity))
      (fun r hr p => by
        --> r : ℝ;  hr : r ∈ Icc 0 R;  p : ℝ  ⊢ (long)
        have r0 := hr.1
        --> r0 : 0 ≤ r  ⊢ (long)
        obtain ⟨tp, tm, -⟩ := ht r hr
        --> tp : 0 < t r;  tm : mass ψ (t r) = mass ψ a + l * mass g r  ⊢ (long)
        have := pos _ tp
        --> this : 0 < ψ (t r)  ⊢ (long)
        have := P0 _ tp
        --> this : 0 ≤ P (t r)  ⊢ (long)
        have M0 := mass_nonneg hg r0
        --> M0 : 0 ≤ mass g r  ⊢ (long)
        have u : r - a ≤ r ^ 2 / (r + a) := by rw [le_div_iff₀ (by positivity)]; /-> ⊢ (r - a) * (r + a) ≤ r ^ 2 -/ nlinarith
        have v : l * (impurity + 2 * mass g r) ≤ impurity + 2 * mass ψ (t r) := by rw [tm]; /-> ⊢ l * (impurity + 2 * mass g r) ≤ impurity + 2 * (mass ψ a + l * mass g r) -/ nlinarith
        calc _ = l * (l * (impurity + 2 * mass g r)) * g r ^ 2 * (r - a) := by simp only [f]; /-> ⊢ l ^ 2 * (r * ((impurity + 2 * mass g r) * g r ^ 2) - a * ((impurity + 2 * mass g r) * g r ^ 2)) = … -/ ring
          _ ≤ l * (l * (impurity + 2 * mass g r)) * g r ^ 2 * (r ^ 2 / (r + a)) := by gcongr
          _ ≤ l * (impurity + 2 * mass ψ (t r)) * g r ^ 2 * (r ^ 2 / (r + a)) := by gcongr
          -- The two squares.
          _ ≤ l * (impurity + 2 * mass ψ (t r)) * g r ^ 2 * (r ^ 2 / (r + a)) +
              (l * (r * p + g r + r * G (t r) * g r) ^ 2 +
                P (t r) * (l * (r * g r) ^ 2 / (t r * ψ (t r)) ^ 2 - t r / (r + a)) ^ 2) :=
            le_add_of_nonneg_right (by positivity)
          _ = _ := by simp only [Function.comp]; push_cast; field_simp; ring)
    --> this : ∫ (r : ℝ) in 0..R, l ^ 2 * (r * f r - a * f r) ≤ (l * ∫ (r : ℝ) in 0..R, r ^ 2 * deriv g r ^ 2) + (g R * g R * (l * (R ^ 2 * G (t R) + R)) + (A (t R) - t R ^ 2 * P (t R) / (R + a)) - (g 0 * g 0 * (l * (0 ^ 2 * G (t 0) + 0)) + (A (t 0) - t 0 ^ 2 * P (t 0) / (0 + a))))
    rw [intervalIntegral.integral_const_mul, intervalIntegral.integral_sub (Continuous.intervalIntegrable (by fun_prop) _ _)
      (Continuous.intervalIntegrable (by fun_prop) _ _), intervalIntegral.integral_const_mul, gR R le_rfl, t0,
      show a ^ 2 * P a / (0 + a) = a * P a by field_simp; ring] at this
    --> this : l ^ 2 * ((∫ (x : ℝ) in 0..R, x * f x) - a * ∫ (x : ℝ) in 0..R, f x) ≤ … + (0 * 0 * (l * (R ^ 2 * G (t R) + R)) + … - (g 0 * g 0 * (l * (0 ^ 2 * G a + 0)) + (A a - a * P a)))
    rw [pot, cut R0.le fun r hr => by simp [gR r hr.le], total, cut R0.le fun r hr => by
      --> r : ℝ;  hr : R < r  ⊢ r ^ 2 * deriv g r ^ 2 = 0
      rw [EventuallyEq.deriv_eq (f := fun _ => 0) (by filter_upwards [le_mem_nhds hr] using gR)]; /-> ⊢ r ^ 2 * deriv (fun x => 0) r ^ 2 = 0 -/ simp]
    --> ⊢ l ^ 2 * ((∫ (r : ℝ) in 0..R, r * ((impurity + 2 * mass g r) * g r ^ 2)) - a * ∫ (r : ℝ) in 0..R, f r) ≤ (l * ∫ (r : ℝ) in 0..R, r ^ 2 * deriv g r ^ 2) - B + a * P a
    have tp := (ht R ⟨R0.le, le_rfl⟩).1
    --> tp : 0 < t R
    have p := P0 _ tp
    --> p : 0 ≤ P (t R)
    linarith [hB a a0 _ tp, show 0 ≤ t R ^ 2 * P (t R) / (R + a) by positivity]
  have lim {u : ℝ → ℝ} (hu : Continuous u) := (hu.tendsto 0).mono_left (nhdsWithin_le_nhds (s := Ioi 0))
  --> lim : ∀ {u : ℝ → ℝ}, Continuous u → Tendsto u (𝓝[>] 0) (𝓝 (u 0))
  have := le_of_tendsto_of_tendsto
    (lim (u := fun a => (1 - 2 * mass ψ a) ^ 2 * (pot g - a * ∫ r in 0..R, f r)) (by fun_prop))
    (lim (u := fun a => (1 - 2 * mass ψ a) * total (deriv g) - B + a * P a) (by fun_prop))
    (by filter_upwards [self_mem_nhdsWithin, (lim cm).eventually (gt_mem_nhds (show mass ψ 0 < 1 / 2 by simp))] using key)
  --> this : (1 - 2 * mass ψ 0) ^ 2 * (pot g - 0 * ∫ (r : ℝ) in 0..R, f r) ≤ (1 - 2 * mass ψ 0) * total (deriv g) - B + 0 * P 0
  simp only [mass_zero] at this
  --> this : (1 - 2 * 0) ^ 2 * (pot g - 0 * ∫ (r : ℝ) in 0..R, f r) ≤ (1 - 2 * 0) * total (deriv g) - B + 0 * P 0
  rw [En]; /-> ⊢ B ≤ total (deriv g) - pot g -/ linarith

end Pekar
end

/-! ## Step 3. The bound differs from the trial energy by the square of a residual -/

noncomputable section
namespace Pekar

/-- Continuous, and smaller at infinity than every power. -/
structure Fast (f : ℝ → ℝ) : Prop where
  cont : Continuous f
  decay : ∀ k : ℕ, Tendsto (fun r => r ^ k * f r) atTop (𝓝 0)

namespace Fast
variable {f g : ℝ → ℝ}
lemma lim (h : Fast f) : Tendsto f atTop (𝓝 0) := by simpa using h.2 0
lemma of_eq (h : Fast f) (e : ∀ r, f r = g r) : Fast g := funext e ▸ h
lemma add (h : Fast f) (h' : Fast g) : Fast fun r => f r + g r :=
  ⟨h.1.add h'.1, fun k => by simpa [mul_add] using (h.2 k).add (h'.2 k)⟩
lemma mul (h : Fast f) (h' : Fast g) : Fast fun r => f r * g r :=
  ⟨h.1.mul h'.1, fun k => by simpa [mul_assoc] using (h.2 k).mul h'.lim⟩
lemma const (h : Fast f) (c : ℝ) : Fast fun r => c * f r :=
  ⟨continuous_const.mul h.1, fun k => by simpa [mul_left_comm] using (h.2 k).const_mul c⟩
lemma pow (h : Fast f) (j : ℕ) : Fast fun r => r ^ j * f r :=
  ⟨(continuous_pow j).mul h.1, fun k => by simpa [pow_add, mul_assoc] using h.2 (k + j)⟩
lemma sq (h : Fast f) : Fast fun r => f r ^ 2 := (h.mul h).of_eq fun r => by ring
lemma int (h : Fast f) : IntegrableOn f (Ioi 0) := by
  refine ((h.1.locallyIntegrable.locallyIntegrableOn (Ici 0)).integrableOn_of_isBigO_atTop ?_
    (integrable_inv_one_add_sq.integrableAtFilter _)).mono_set Ioi_subset_Ici_self
  --> ⊢ f =O[atTop] fun x => (1 + x ^ 2)⁻¹
  exact (((h.add (h.pow 2)).lim.isBigO_one ℝ).mul (Asymptotics.isBigO_refl (fun r : ℝ => (1 + r ^ 2)⁻¹) _)).congr
    (fun r => by field_simp) fun r => one_mul _
end Fast

lemma prim_lim {f : ℝ → ℝ} (h : IntegrableOn f (Ioi 0)) :
    Tendsto (fun r => ∫ s in 0..r, f s) atTop (𝓝 (∫ s in Ioi 0, f s)) :=
  intervalIntegral_tendsto_integral_Ioi 0 h tendsto_id

lemma mass_lim {ψ} (h : Fast ψ) : Tendsto (mass ψ) atTop (𝓝 (total ψ)) := prim_lim (h.sq.pow 2).int

lemma pot_le (hβ : 0 ≤ impurity) {ψ} (h : Fast ψ) (h1 : total ψ = 1) {r} (hr : 0 < r) :
    ‖r * ((impurity + 2 * mass ψ r) * ψ r ^ 2)‖ ≤ r ^ 1 * ((impurity + 2 * 1) * ψ r ^ 2) := by
  have := mass_nonneg h.1 hr.le
  --> this : 0 ≤ mass ψ r
  rw [Real.norm_of_nonneg (by positivity), pow_one]; gcongr
  --> ⊢ mass ψ r ≤ 1
  exact h1 ▸ (mass_mono h.1).ge_of_tendsto (mass_lim h) r

lemma mono {f f' : ℝ → ℝ} (d : ∀ r > 0, HasDerivAt f (f' r) r) (h : ∀ r > 0, 0 ≤ f' r) {a b} (ha : 0 < a)
    (hb : a ≤ b) : f a ≤ f b :=
  monotoneOn_of_hasDerivWithinAt_nonneg (convex_Ioi 0) (fun r hr => (d r hr).continuousAt.continuousWithinAt)
    (fun r hr => (d r (interior_subset hr)).hasDerivWithinAt) (fun r hr => h r (interior_subset hr)) ha (ha.trans_le hb) hb

lemma exists_prim (f : ℝ → ℝ) (h : ∀ r > 0, ContinuousAt f r) {b : ℝ} (hb : 0 < b) :
    ∃ F : ℝ → ℝ, F b = 0 ∧ ∀ r > 0, HasDerivAt F (f r) r :=
  ⟨fun r => ∫ s in b..r, f s, by simp, fun r hr => intervalIntegral.integral_hasDerivAt_right
    (ContinuousOn.intervalIntegrable fun s hs => (h s ((lt_min hb hr).trans_le hs.1)).continuousWithinAt)
    (ContinuousAt.stronglyMeasurableAtFilter isOpen_Ioi h r hr) (h r hr)⟩

/-- The hydrostatic pressure `P` less the quantum pressure. It vanishes for the exact ground state. -/
def residual (P ψ ψ₁ ψ₂ : ℝ → ℝ) (r : ℝ) : ℝ := P r - ψ r ^ 2 - r ^ 2 * (ψ₁ r ^ 2 - ψ r * ψ₂ r)

/-- Step 3: if `log q` is convex and `l ≤ ψ q ≤ 1`, then `E ≥ E[ψ] - ∫ (residual · q)² / (2 l⁴)`. -/
theorem lower_bound (hβ : 0 ≤ impurity) {ψ ψ₁ ψ₂ P q q₁ q₂ : ℝ → ℝ} {l : ℝ}
    (d0 : ∀ r, HasDerivAt ψ (ψ₁ r) r) (d1 : ∀ r, HasDerivAt ψ₁ (ψ₂ r) r)
    (f0 : Fast ψ) (f1 : Fast ψ₁) (c2 : Continuous ψ₂) (h1 : total ψ = 1)
    (dP : ∀ r, HasDerivAt P (-((impurity + 2 * mass ψ r) * ψ r ^ 2)) r) (fP : Fast P)
    (dq : ∀ r, HasDerivAt q (q₁ r) r) (dq1 : ∀ r, HasDerivAt q₁ (q₂ r) r) (q0 : ∀ r, 0 < q r)
    (convex : ∀ r, q₁ r ^ 2 ≤ q r * q₂ r) (l0 : 0 < l) (env : ∀ r > 0, ψ r * q r ∈ Icc l 1)
    (fq : Fast fun r => q r * ψ r ^ 2) (fq1 : Fast fun r => q₁ r * ψ r ^ 2)
    (fR : Fast fun r => q r * residual P ψ ψ₁ ψ₂ r) :
    Claim (En ψ - (∫ r in Ioi 0, (q r * residual P ψ ψ₁ ψ₂ r) ^ 2) / (2 * l ^ 4)) := by
  have c0 := f0.1
  --> c0 : Continuous ψ
  have c1 := f1.1
  --> c1 : Continuous ψ₁
  have cP := fP.1
  --> cP : Continuous P
  have cq := cont_of_deriv dq
  --> cq : Continuous q
  have cq1 := cont_of_deriv dq1
  --> cq1 : Continuous q₁
  have cm := mass_cont c0
  --> cm : Continuous (mass ψ)
  have cR : Continuous (residual P ψ ψ₁ ψ₂) := by unfold residual; /-> ⊢ Continuous fun r => P r - ψ r ^ 2 - r ^ 2 * (ψ₁ r ^ 2 - ψ r * ψ₂ r) -/ fun_prop
  have pos (r) (hr : r > 0) : 0 < ψ r := pos_of_mul_pos_left (l0.trans_le (env r hr).1) (q0 r).le
  -- The envelope `r / q` has its peak at `b`.
  obtain ⟨b, b0, hb⟩ : ∃ b > 0, b * q₁ b - q b = 0 := by
    obtain ⟨R, R0, hR⟩ : ∃ R > 0, 0 < R * q₁ R - q R := by
      by_contra! h
      --> h : ∀ R > 0, R * q₁ R - q R ≤ 0  ⊢ False
      refine (div_pos l0 (q0 1)).not_ge (ge_of_tendsto (f0.2 1) ?_)
      --> ⊢ ∀ᶠ (c : ℝ) in atTop, l / q 1 ≤ c ^ 1 * ψ c
      filter_upwards [eventually_ge_atTop 1] with r hr
      --> r : ℝ;  hr : 1 ≤ r  ⊢ l / q 1 ≤ r ^ 1 * ψ r
      have := mono (fun r _ => (hasDerivAt_id' r).fun_div (dq r) (q0 r).ne')
        (fun r hr => div_nonneg (by linarith [h r hr]) (sq_nonneg _)) one_pos hr
      --> this : 1 / q 1 ≤ r / q r
      have := q0 r
      --> this : 0 < q r
      have := q0 1
      --> this : 0 < q 1
      calc l / q 1 = l * (1 / q 1) := by ring
        _ ≤ l * (r / q r) := by gcongr
        _ ≤ ψ r * q r * (r / q r) := by gcongr; /-> ⊢ l ≤ ψ r * q r -/ exact (env r (by linarith)).1
        _ = _ := by field_simp
    obtain ⟨b, hb, e⟩ := intermediate_value_Ioo R0.le (f := fun r => r * q₁ r - q r) (by fun_prop) ⟨by simpa using q0 0, hR⟩
    --> b : ℝ;  hb : b ∈ Ioo 0 R;  e : (fun r => r * q₁ r - q r) b = 0
    exact ⟨b, hb.1, e⟩
  obtain ⟨δ, δb, dδ⟩ := exists_prim (fun r => residual P ψ ψ₁ ψ₂ r / (r ^ 2 * ψ r ^ 2))
    (fun r hr => by have := pos r hr; fun_prop (disch := positivity)) b0
  --> δ : ℝ → ℝ;  δb : δ b = 0;  dδ : ∀ r > 0, HasDerivAt δ (residual P ψ ψ₁ ψ₂ r / (r ^ 2 * ψ r ^ 2)) r
  obtain ⟨I, Ib, dI⟩ := exists_prim (fun r => (residual P ψ ψ₁ ψ₂ r / (r * ψ r ^ 2)) ^ 2)
    (fun r hr => by have := pos r hr; fun_prop (disch := positivity)) b0
  --> I : ℝ → ℝ;  Ib : I b = 0;  dI : ∀ r > 0, HasDerivAt I ((residual P ψ ψ₁ ψ₂ r / (r * ψ r ^ 2)) ^ 2) r
  let G (r) := δ r - r⁻¹ - ψ₁ r / ψ r
  have dG (r) (hr : r > 0) : HasDerivAt G (P r / (r ^ 2 * ψ r ^ 2)) r := by
    have := pos r hr
    --> this : 0 < ψ r
    refine (((dδ r hr).fun_sub (hasDerivAt_inv hr.ne')).fun_sub ((d1 r).fun_div (d0 r) this.ne')).congr_deriv ?_
    --> ⊢ residual P ψ ψ₁ ψ₂ r / (r ^ 2 * ψ r ^ 2) - -(r ^ 2)⁻¹ - (ψ₂ r * ψ r - ψ₁ r * ψ₁ r) / ψ r ^ 2 = P r / (r ^ 2 * ψ r ^ 2)
    unfold residual; field_simp; /-> ⊢ P r - ψ r ^ 2 - r ^ 2 * (ψ₁ r ^ 2 - ψ r * ψ₂ r) - -ψ r ^ 2 - r ^ 2 * (ψ r * ψ₂ r - ψ₁ r ^ 2) = P r -/ ring
  obtain ⟨A, -, dA⟩ := exists_prim (fun r => G r ^ 2 * (r ^ 2 * ψ r ^ 2))
    (fun r hr => ((dG r hr).continuousAt.pow 2).mul (by fun_prop)) b0
  --> A : ℝ → ℝ;  dA : ∀ r > 0, HasDerivAt A (G r ^ 2 * (r ^ 2 * ψ r ^ 2)) r
  refine two_squares hβ c0 pos (h1 ▸ mass_lim f0) dP (fun r hr => ?_) dG dA fun x x0 y y0 => ?_
  --> r : ℝ;  hr : r > 0  ⊢ 0 ≤ P r
  · refine le_of_tendsto fP.lim ?_
    --> ⊢ ∀ᶠ (c : ℝ) in atTop, P c ≤ P r
    filter_upwards [eventually_ge_atTop r] with s hs
    --> s : ℝ;  hs : r ≤ s  ⊢ P s ≤ P r
    exact neg_le_neg_iff.1 (mono (fun r _ => (dP r).fun_neg)
      (fun r hr => by have := mass_nonneg c0 hr.le; rw [neg_neg]; positivity) hr hs)
  -- Cauchy-Schwarz: `δ² ≤ γ I`.
  --> x : ℝ;  x0 : x > 0;  y : ℝ;  y0 : y > 0
  --> ⊢ En ψ - (∫ (r : ℝ) in Ioi 0, (q r * residual P ψ ψ₁ ψ₂ r) ^ 2) / (2 * l ^ 4) ≤ A x - A y
  let γ (r) := q₁ r / q r - r⁻¹
  let Q (t r : ℝ) := γ r * (t * t) + 2 * δ r * t + I r
  have Qb (t) : Q t b = 0 := by
    have := q0 b
    --> this : 0 < q b
    have : γ b = 0 := by simp only [γ]; field_simp; /-> ⊢ q₁ b * b - q b = q b * b * 0 -/ linarith
    simp [Q, this, δb, Ib]
  have Qm (t) {u v} (hu : 0 < u) (hv : u ≤ v) : Q t u ≤ Q t v := by
    refine mono (fun r hr => (((((dq1 r).fun_div (dq r) (q0 r).ne').fun_sub (hasDerivAt_inv hr.ne')).mul_const (t * t)).fun_add
      (((dδ r hr).const_mul 2).mul_const t)).fun_add (dI r hr)) (fun r hr => ?_) hu hv
    --> r : ℝ;  hr : r > 0
    --> ⊢ 0 ≤ ((q₂ r * q r - q₁ r * q₁ r) / q r ^ 2 - -(r ^ 2)⁻¹) * (t * t) + 2 * (residual P ψ ψ₁ ψ₂ r / (r ^ 2 * ψ r ^ 2)) * t + (residual P ψ ψ₁ ψ₂ r / (r * ψ r ^ 2)) ^ 2
    have := sub_nonneg.2 (convex r)
    --> this : 0 ≤ q r * q₂ r - q₁ r ^ 2
    calc 0 ≤ (q r * q₂ r - q₁ r ^ 2) * (t / q r) ^ 2 + (t / r + residual P ψ ψ₁ ψ₂ r / (r * ψ r ^ 2)) ^ 2 := by positivity
      _ = _ := by ring
  have cs (r) (hr : r > 0) : δ r ^ 2 ≤ γ r * I r := by
    have : discrim (γ r) (2 * δ r) (I r) ≤ 0 := by
      rcases le_total b r with h | h
      --> h : b ≤ r
      · exact discrim_le_zero fun t => (Qb t).ge.trans (Qm t b0 h)
      --> h : r ≤ b
      · exact discrim_le_zero_of_nonpos fun t => (Qm t hr h).trans (Qb t).le
    rw [discrim] at this; /-> this : (2 * δ r) ^ 2 - 4 * γ r * I r ≤ 0 -/ linarith
  let Φ (r) := (∫ s in 0..r, (q s * residual P ψ ψ₁ ψ₂ s) ^ 2) / (2 * l ^ 4) - mass ψ₁ r +
    (∫ s in 0..r, s * ((impurity + 2 * mass ψ s) * ψ s ^ 2)) + (r * P r + r ^ 2 * (ψ r * ψ₁ r))
  let Ξ (r) := Φ r - r ^ 2 * ψ r ^ 2 * δ r - (r / q r) ^ 2 * I r / 2 - A r
  have Ξm {u v} (hu : 0 < u) (hv : u ≤ v) : Ξ u ≤ Ξ v := by
    refine mono (fun r hr => ((((((((prim fR.sq.1 0 r).div_const (2 * l ^ 4)).fun_sub (mass_deriv c1 r)).fun_add
      (prim (f := fun s => s * ((impurity + 2 * mass ψ s) * ψ s ^ 2)) (by fun_prop) 0 r)).fun_add
      (((hasDerivAt_id' r).fun_mul (dP r)).fun_add ((hasDerivAt_pow 2 r).fun_mul ((d0 r).fun_mul (d1 r))))).fun_sub
      (((hasDerivAt_pow 2 r).fun_mul ((d0 r).fun_pow 2)).fun_mul (dδ r hr))).fun_sub
      (((((hasDerivAt_id' r).fun_div (dq r) (q0 r).ne').fun_pow 2).fun_mul (dI r hr)).div_const 2)).fun_sub (dA r hr)))
      (fun r hr => ?_) hu hv
    --> r : ℝ;  hr : r > 0  ⊢ (long)
    have := pos r hr
    --> this : 0 < ψ r  ⊢ (long)
    have := q0 r
    --> this : 0 < q r  ⊢ (long)
    have := sub_nonneg.2 (cs r hr)
    --> this : 0 ≤ γ r * I r - δ r ^ 2  ⊢ (long)
    have : 0 ≤ 1 - (ψ r * q r) ^ 2 := sub_nonneg.2 (pow_le_one₀ (by positivity) (env r hr).2)
    have : 0 ≤ 1 / l ^ 4 - 1 / (ψ r * q r) ^ 4 := sub_nonneg.2 (by gcongr; exact (env r hr).1)
    calc 0 ≤ (r / q r) ^ 2 * (γ r * I r - δ r ^ 2 + (1 - (ψ r * q r) ^ 2) * δ r ^ 2) +
          (q r * residual P ψ ψ₁ ψ₂ r) ^ 2 / 2 * (1 / l ^ 4 - 1 / (ψ r * q r) ^ 4) := by positivity
      _ = _ := by simp only [G, γ, residual]; push_cast; field_simp; ring
  -- The boundary terms vanish at both ends.
  let Ψ (r) := Φ r + 1 / 2 * (r ^ 2 * ((q r * ψ r ^ 2) * (q₁ r * ψ r ^ 2)) - r * (q r * ψ r ^ 2) ^ 2)
  have e (r) (hr : r > 0) : Ψ r - A r - Ξ r = (r / q r) ^ 2 / 2 * Q ((ψ r * q r) ^ 2) r := by
    have := q0 r
    --> this : 0 < q r
    simp only [Ψ, Ξ, Q, γ]; field_simp; /-> ⊢ q r ^ 2 * (Φ r * 2 + r * q r * ψ r ^ 4 * (r * q₁ r - q r) - 2 * A r) - (2 * q r ^ 2 * (Φ r - r ^ 2 * ψ r ^ 2 * δ r) - r ^ 2 * I r - 2 * q r ^ 2 * A r) = r * (q r ^ 2 * ψ r ^ 2 * (q r * ψ r ^ 2 * (r * q₁ r - q r) + 2 * r * δ r) + r * I r) -/ ring
  have lim0 : Tendsto Ψ (𝓝[>] 0) (𝓝 0) := by
    have := mass_cont c1
    --> this : Continuous (mass ψ₁)
    exact (Continuous.tendsto' (by simp only [Ψ, Φ]; fun_prop) 0 0 (by simp [Ψ, Φ])).mono_left nhdsWithin_le_nhds
  have lim1 : Tendsto Ψ atTop (𝓝 ((∫ r in Ioi 0, (q r * residual P ψ ψ₁ ψ₂ r) ^ 2) / (2 * l ^ 4) - total ψ₁ + pot ψ)) := by
    have ip : IntegrableOn (fun s => s * ((impurity + 2 * mass ψ s) * ψ s ^ 2)) (Ioi 0) :=
      ((f0.sq.const _).pow 1).int.mono' (Continuous.aestronglyMeasurable (by fun_prop))
        (ae_restrict_of_forall_mem measurableSet_Ioi fun r hr => pot_le hβ f0 h1 hr)
    have := (((((prim_lim fR.sq.int).div_const (2 * l ^ 4)).sub (mass_lim f1)).add (prim_lim ip)).add
      ((fP.2 1).add ((f0.mul f1).2 2))).add ((((fq.mul fq1).2 2).sub (fq.sq.2 1)).const_mul (1 / 2))
    simp only [pow_one, add_zero, sub_zero, mul_zero] at this
    exact this
  have fin (u) (hu : u ∈ Ioo 0 (min x b)) := ge_of_tendsto lim1 (b := A y - A x + Ψ u) (by
    --> u : ℝ;  hu : u ∈ Ioo 0 (min x b)  ⊢ ∀ᶠ (c : ℝ) in atTop, A y - A x + Ψ u ≤ Ψ c
    filter_upwards [eventually_ge_atTop y, eventually_ge_atTop b] with v vy vb
    --> v : ℝ;  vy : y ≤ v;  vb : b ≤ v  ⊢ A y - A x + Ψ u ≤ Ψ v
    have ⟨ux, ub⟩ := le_min_iff.1 hu.2.le
    --> ux : u ≤ x;  ub : u ≤ b
    have p1 := mul_nonneg (by positivity : 0 ≤ (v / q v) ^ 2 / 2) ((Qb _).ge.trans (Qm ((ψ v * q v) ^ 2) b0 vb))
    --> p1 : 0 ≤ (v / q v) ^ 2 / 2 * Q ((ψ v * q v) ^ 2) v
    have p2 := mul_nonpos_of_nonneg_of_nonpos (by positivity : 0 ≤ (u / q u) ^ 2 / 2)
      ((Qm ((ψ u * q u) ^ 2) hu.1 ub).trans (Qb _).le)
    --> p2 : (u / q u) ^ 2 / 2 * Q ((ψ u * q u) ^ 2) u ≤ 0
    linarith [e u hu.1, e v (b0.trans_le vb), Ξm hu.1 (ub.trans vb), mono dA (fun _ _ => by positivity) hu.1 ux,
      mono dA (fun _ _ => by positivity) y0 vy])
  --> fin : ∀ u ∈ Ioo 0 (min x b), A y - A x + Ψ u ≤ (∫ (r : ℝ) in Ioi 0, (q r * residual P ψ ψ₁ ψ₂ r) ^ 2) / (2 * l ^ 4) - total ψ₁ + pot ψ
  have := le_of_tendsto (lim0.const_add (A y - A x)) (by filter_upwards [Ioo_mem_nhdsGT (lt_min x0 b0)] using fin)
  --> this : A y - A x + 0 ≤ (∫ (r : ℝ) in Ioi 0, (q r * residual P ψ ψ₁ ψ₂ r) ^ 2) / (2 * l ^ 4) - total ψ₁ + pot ψ
  rw [En, show deriv ψ = ψ₁ from funext fun r => (d0 r).deriv]; /-> ⊢ total ψ₁ - pot ψ - (∫ (r : ℝ) in Ioi 0, (q r * residual P ψ ψ₁ ψ₂ r) ^ 2) / (2 * l ^ 4) ≤ A x - A y -/ linarith

end Pekar
end

/-! ## The upper bound: cut the trial function off near zero and infinity -/

noncomputable section
namespace Pekar

lemma exists_cutoff : ∃ (χ χ' : ℝ → ℝ → ℝ) (C : ℝ), (∀ k, ContDiff ℝ (⊤ : ℕ∞) (χ k)) ∧
    (∀ k r, HasDerivAt (χ k) (χ' k r) r) ∧ (∀ k, ∀ᶠ r in 𝓝 0, χ k r = 0) ∧ (∀ k ≥ 1, ∀ r > 2 * k, χ k r = 0) ∧
    (∀ k r, |χ k r| ≤ 1) ∧ (∀ k r, |r * χ' k r| ≤ C) ∧ ∀ r > 0, ∀ᶠ k in atTop, χ k r = 1 ∧ χ' k r = 0 := by
  let b : ContDiffBump (0 : ℝ) := ⟨1, 2, one_pos, one_lt_two⟩
  have s : ContDiff ℝ (⊤ : ℕ∞) b := b.contDiff
  have d (c r : ℝ) := (s.differentiable (by simp) (c * r)).hasDerivAt.comp r (hasDerivAt_const_mul c)
  --> d : ∀ (c r : ℝ), HasDerivAt (↑b ∘ HMul.hMul c) (deriv (↑b) (c * r) * c) r
  have z (r : ℝ) (h : 2 < r) : b r = 0 := b.zero_of_le_dist (by simpa [b] using h.le.trans (le_abs_self r))
  obtain ⟨C, hC⟩ := (b.hasCompactSupport.deriv.mul_left (f := id)).exists_bound_of_continuous
    (continuous_id.mul (s.continuous_deriv (by simp)))
  --> C : ℝ;  hC : ∀ (x : ℝ), ‖(id * deriv ↑b) x‖ ≤ C
  refine ⟨fun k r => b (k⁻¹ * r) - b (k * r), _, C + C, fun k => by fun_prop, fun k r => (d k⁻¹ r).fun_sub (d k r),
    fun k => ?_, fun k hk r hr => ?_, fun k r => ?_, fun k r => ?_, fun r hr => ?_⟩
  --> k : ℝ  ⊢ ∀ᶠ (r : ℝ) in 𝓝 0, (fun k r => ↑b (k⁻¹ * r) - ↑b (k * r)) k r = 0
  · have t (c : ℝ) := ((continuous_const_mul c).tendsto' 0 0 (by simp)).eventually b.eventuallyEq_one
    --> t : ∀ (c : ℝ), ∀ᶠ (x : ℝ) in 𝓝 0, ↑b (c * x) = 1 (c * x)
    filter_upwards [t k⁻¹, t k] with r u v using by simp [u, v]
  --> k : ℝ;  hk : k ≥ 1;  r : ℝ;  hr : r > 2 * k  ⊢ (fun k r => ↑b (k⁻¹ * r) - ↑b (k * r)) k r = 0
  · simp only; /-> ⊢ ↑b (k⁻¹ * r) - ↑b (k * r) = 0 -/ rw [z _ ((lt_inv_mul_iff₀ (by linarith)).2 (by linarith)), z _ (by nlinarith), sub_self]
  --> k r : ℝ  ⊢ |(fun k r => ↑b (k⁻¹ * r) - ↑b (k * r)) k r| ≤ 1
  · exact abs_sub_le_of_nonneg_of_le b.nonneg b.le_one b.nonneg b.le_one
  --> k r : ℝ  ⊢ |r * (deriv (↑b) (k⁻¹ * r) * k⁻¹ - deriv (↑b) (k * r) * k)| ≤ C + C
  · refine le_trans (le_of_eq ?_) ((abs_sub _ _).trans (add_le_add (hC (k⁻¹ * r)) (hC (k * r))))
    --> ⊢ … = |(id * deriv ↑b) (k⁻¹ * r) - (id * deriv ↑b) (k * r)|
    simp only [Pi.mul_apply, id]; congr 1; /-> ⊢ … = k⁻¹ * r * deriv (↑b) (k⁻¹ * r) - k * r * deriv (↑b) (k * r) -/ ring
  --> r : ℝ;  hr : r > 0
  --> ⊢ ∀ᶠ (k : ℝ) in atTop, (fun k r => ↑b (k⁻¹ * r) - ↑b (k * r)) k r = 1 ∧ deriv (↑b) (k⁻¹ * r) * k⁻¹ - deriv (↑b) (k * r) * k = 0
  · have t : Tendsto (fun k : ℝ => k⁻¹ * r) atTop (𝓝 0) := by simpa using tendsto_inv_atTop_zero.mul_const r
    filter_upwards [t.eventually b.eventuallyEq_one, t.eventually b.eventuallyEq_one.deriv, eventually_gt_atTop (2 / r)] with k u v w
    --> k : ℝ;  u : ↑b (k⁻¹ * r) = 1 (k⁻¹ * r);  v : deriv (↑b) (k⁻¹ * r) = deriv 1 (k⁻¹ * r);  w : 2 / r < k
    --> ⊢ ↑b (k⁻¹ * r) - ↑b (k * r) = 1 ∧ deriv (↑b) (k⁻¹ * r) * k⁻¹ - deriv (↑b) (k * r) * k = 0
    rw [div_lt_iff₀ hr] at w
    --> w : 2 < k * r
    rw [u, v, z _ w, EventuallyEq.deriv_eq (x := k * r) (f := fun _ => 0) (by filter_upwards [lt_mem_nhds w] using z)]
    --> ⊢ 1 (k⁻¹ * r) - 0 = 1 ∧ deriv 1 (k⁻¹ * r) * k⁻¹ - deriv (fun x => 0) (k * r) * k = 0
    simp

/-- No valid bound exceeds the energy of a normalised trial function. -/
theorem upper_bound (hβ : 0 ≤ impurity) {ψ ψ₁ : ℝ → ℝ} {B} (s : ContDiff ℝ (⊤ : ℕ∞) ψ)
    (d0 : ∀ r, HasDerivAt ψ (ψ₁ r) r) (f0 : Fast ψ) (f1 : Fast ψ₁) (h1 : total ψ = 1) (hB : Claim B) : B ≤ En ψ := by
  obtain ⟨χ, χ', C, sχ, dχ, χ0, χR, χ1, χC, χlim⟩ := exists_cutoff
  --> χ χ' : ℝ → ℝ → ℝ;  C : ℝ;  sχ : ∀ (k : ℝ), ContDiff ℝ (↑⊤) (χ k)
  --> dχ : ∀ (k r : ℝ), HasDerivAt (χ k) (χ' k r) r;  χ0 : ∀ (k : ℝ), ∀ᶠ (r : ℝ) in 𝓝 0, χ k r = 0
  --> χR : ∀ k ≥ 1, ∀ r > 2 * k, χ k r = 0;  χ1 : ∀ (k r : ℝ), |χ k r| ≤ 1
  --> χC : ∀ (k r : ℝ), |r * χ' k r| ≤ C;  χlim : ∀ r > 0, ∀ᶠ (k : ℝ) in atTop, χ k r = 1 ∧ χ' k r = 0
  have c0 := f0.1
  --> c0 : Continuous ψ
  have cχ (k) := (sχ k).continuous
  --> cχ : ∀ (k : ℝ), Continuous (χ k)
  have dom {F : ℝ → ℝ → ℝ} {f w : ℝ → ℝ} {S} (hS : S ⊆ Ioi 0) (hw : Fast w) (m : ∀ k, Measurable (F k))
      (b : ∀ᶠ k in atTop, ∀ r > 0, ‖F k r‖ ≤ w r) (l : ∀ r > 0, Tendsto (F · r) atTop (𝓝 (f r))) :
      Tendsto (fun k => ∫ r in S, F k r) atTop (𝓝 (∫ r in S, f r)) :=
    have a : ∀ᵐ r ∂volume.restrict S, r > 0 := ae_restrict_of_ae_restrict_of_subset hS (ae_restrict_mem measurableSet_Ioi)
    tendsto_integral_filter_of_dominated_convergence w (.of_forall fun k => (m k).aestronglyMeasurable)
      (b.mono fun k => a.mono) (hw.int.mono_set hS) (a.mono l)
  have l0 (r) (hr : r > 0) : Tendsto (χ · r) atTop (𝓝 1) := tendsto_nhds_of_eventually_eq ((χlim r hr).mono fun _ h => h.1)
  have l1 (r) (hr : r > 0) : Tendsto (χ' · r) atTop (𝓝 0) := tendsto_nhds_of_eventually_eq ((χlim r hr).mono fun _ h => h.2)
  let N (k) := total fun r => χ k r * ψ r
  have lN : Tendsto N atTop (𝓝 1) := h1 ▸ dom subset_rfl (f0.sq.pow 2) (fun k => by fun_prop)
    (.of_forall fun k r _ => by
      --> k r : ℝ;  x✝ : r > 0  ⊢ ‖r ^ 2 * (fun r => χ k r * ψ r) r ^ 2‖ ≤ r ^ 2 * ψ r ^ 2
      rw [Real.norm_of_nonneg (by positivity), mul_pow]
      --> ⊢ r ^ 2 * (χ k r ^ 2 * ψ r ^ 2) ≤ r ^ 2 * ψ r ^ 2
      exact mul_le_mul_of_nonneg_left (mul_le_of_le_one_left (sq_nonneg _) ((sq_le_one_iff_abs_le_one _).2 (χ1 k r))) (sq_nonneg _))
    fun r hr => by simpa using (((l0 r hr).mul_const (ψ r)).pow 2).const_mul (r ^ 2)
  let c (k) := (√(N k))⁻¹
  have lc : Tendsto c atTop (𝓝 1) := by simpa using lN.sqrt.inv₀ (by simp)
  have c2 : ∀ᶠ k in atTop, c k ^ 2 ≤ 2 := (lc.pow 2).eventually (ge_mem_nhds (by norm_num))
  let g (k r) := c k * (χ k r * ψ r)
  have cg (k) : Continuous (g k) := by fun_prop
  have lg (r) (hr : r > 0) : Tendsto (g · r) atTop (𝓝 (ψ r)) := by simpa using lc.mul ((l0 r hr).mul_const (ψ r))
  have χ2 (k r) := (sq_le_one_iff_abs_le_one _).2 (χ1 k r)
  --> χ2 : ∀ (k r : ℝ), χ k r ^ 2 ≤ 1
  have bg : ∀ᶠ k in atTop, ∀ r, g k r ^ 2 ≤ 2 * ψ r ^ 2 := c2.mono fun k h r => by
    --> k : ℝ;  h : c k ^ 2 ≤ 2;  r : ℝ  ⊢ g k r ^ 2 ≤ 2 * ψ r ^ 2
    simp only [g, mul_pow]; gcongr; /-> ⊢ χ k r ^ 2 * ψ r ^ 2 ≤ ψ r ^ 2 -/ exact mul_le_of_le_one_left (sq_nonneg _) (χ2 k r)
  have gN : ∀ᶠ k in atTop, total (g k) = 1 := (lN.eventually (lt_mem_nhds one_pos)).mono fun k h => by
    --> k : ℝ;  h : 0 < N k  ⊢ total (g k) = 1
    simp only [total, g, mul_pow (c k), mul_left_comm _ (c k ^ 2), integral_const_mul]
    --> ⊢ c k ^ 2 * ∫ (a : ℝ) in Ioi 0, a ^ 2 * (χ k a * ψ a) ^ 2 = 1
    rw [inv_pow, Real.sq_sqrt h.le]; /-> ⊢ (N k)⁻¹ * ∫ (a : ℝ) in Ioi 0, a ^ 2 * (χ k a * ψ a) ^ 2 = 1 -/ exact inv_mul_cancel₀ h.ne'
  have gR (k) (hk : k ≥ 1) (r) (hr : 2 * k < r) : g k r = 0 := by simp [g, χR k hk r hr]
  have lm (r) (hr : r > 0) : Tendsto (fun k => mass (g k) r) atTop (𝓝 (mass ψ r)) := by
    simp only [mass, intervalIntegral.integral_of_le hr.le]
    --> ⊢ Tendsto (fun k => ∫ (s : ℝ) in Ioc 0 r, s ^ 2 * g k s ^ 2 ∂volume) atTop (𝓝 (∫ (s : ℝ) in Ioc 0 r, s ^ 2 * ψ s ^ 2 ∂volume))
    exact dom Ioc_subset_Ioi_self ((f0.sq.const 2).pow 2) (fun k => by fun_prop)
      (bg.mono fun k h r _ => by rw [Real.norm_of_nonneg (by positivity)]; gcongr; /-> hr : r✝ > 0;  k : ℝ;  h : ∀ (r : ℝ), g k r ^ 2 ≤ 2 * ψ r ^ 2  ⊢ g k r ^ 2 ≤ 2 * ψ r ^ 2 -/ exact h r)
      fun r hr => ((lg r hr).pow 2).const_mul _
  have lp : Tendsto (fun k => pot (g k)) atTop (𝓝 (pot ψ)) := by
    refine dom subset_rfl (((f0.sq.const 2).const (impurity + 2 * 1)).pow 1) (fun k => by have := mass_cont (cg k); fun_prop) ?_
      fun r hr => ((((lm r hr).const_mul 2).const_add _).mul ((lg r hr).pow 2)).const_mul r
    --> ⊢ ∀ᶠ (k : ℝ) in atTop, ∀ r > 0, ‖r * ((impurity + 2 * mass (g k) r) * g k r ^ 2)‖ ≤ r ^ 1 * ((impurity + 2 * 1) * (2 * ψ r ^ 2))
    filter_upwards [bg, gN, eventually_ge_atTop 1] with k h n hk r hr
    --> k : ℝ;  h : ∀ (r : ℝ), g k r ^ 2 ≤ 2 * ψ r ^ 2;  n : total (g k) = 1;  hk : 1 ≤ k;  r : ℝ;  hr : r > 0
    refine (pot_le hβ ⟨cg k, fun j => tendsto_nhds_of_eventually_eq
      ((eventually_gt_atTop (2 * k)).mono fun r hr => by rw [gR k hk r hr, mul_zero])⟩ n hr).trans ?_
    --> ⊢ r ^ 1 * ((impurity + 2 * 1) * g k r ^ 2) ≤ r ^ 1 * ((impurity + 2 * 1) * (2 * ψ r ^ 2))
    gcongr; /-> ⊢ g k r ^ 2 ≤ 2 * ψ r ^ 2 -/ exact h r
  have lT : Tendsto (fun k => total (deriv (g k))) atTop (𝓝 (total (deriv ψ))) := by
    have dg (k r) : deriv (g k) r = c k * (χ' k r * ψ r + χ k r * ψ₁ r) := (((dχ k r).mul (d0 r)).const_mul _).deriv
    refine dom subset_rfl ((((f0.sq.const (C ^ 2)).add ((f1.sq.pow 2).const 1)).const 2).const 2) (fun k => by fun_prop)
      (c2.mono fun k h r _ => ?_) fun r hr => ?_
    --> k : ℝ;  h : c k ^ 2 ≤ 2;  r : ℝ;  x✝ : r > 0
    --> ⊢ ‖r ^ 2 * deriv (g k) r ^ 2‖ ≤ 2 * (2 * (C ^ 2 * ψ r ^ 2 + 1 * (r ^ 2 * ψ₁ r ^ 2)))
    · have : (r * χ' k r) ^ 2 ≤ C ^ 2 := sq_le_sq.2 ((χC k r).trans (le_abs_self C))
      rw [Real.norm_of_nonneg (by positivity), dg]
      --> ⊢ r ^ 2 * (c k * (χ' k r * ψ r + χ k r * ψ₁ r)) ^ 2 ≤ 2 * (2 * (C ^ 2 * ψ r ^ 2 + 1 * (r ^ 2 * ψ₁ r ^ 2)))
      calc _ ≤ c k ^ 2 * (2 * ((r * χ' k r) ^ 2 * ψ r ^ 2 + χ k r ^ 2 * (r ^ 2 * ψ₁ r ^ 2))) := by
            linarith [sq_nonneg (c k * r * (χ' k r * ψ r - χ k r * ψ₁ r))]
        _ ≤ _ := by have := χ2 k r; /-> this : χ k r ^ 2 ≤ 1 -/ gcongr ?_ * (2 * (?_ * _ + ?_ * _))
    --> r : ℝ;  hr : r > 0  ⊢ Tendsto (fun x => r ^ 2 * deriv (g x) r ^ 2) atTop (𝓝 (r ^ 2 * deriv ψ r ^ 2))
    · simpa [dg, (d0 r).deriv] using
        ((lc.mul (((l1 r hr).mul_const (ψ r)).add ((l0 r hr).mul_const (ψ₁ r)))).pow 2).const_mul (r ^ 2)
  refine ge_of_tendsto (lT.sub lp) ?_
  --> ⊢ ∀ᶠ (c : ℝ) in atTop, B ≤ total (deriv (g c)) - pot (g c)
  filter_upwards [gN, eventually_ge_atTop 1] with k n hk
  --> k : ℝ;  n : total (g k) = 1;  hk : 1 ≤ k  ⊢ B ≤ total (deriv (g k)) - pot (g k)
  refine (hB (lift (g k)) (contDiff_iff_contDiffAt.2 fun x => ?_) (.intro (isCompact_closedBall 0 (2 * k)) fun x hx => ?_)
    ((lift_norm _).trans n)).trans_eq (lift_energy (cg k) (by linarith) (gR k hk))
  --> x : Space  ⊢ ContDiffAt ℝ (↑⊤) (lift (g k)) x
  · rcases eq_or_ne x 0 with rfl | hx
    --> ⊢ ContDiffAt ℝ (↑⊤) (lift (g k)) 0
    · refine (contDiffAt_const (c := 0)).congr_of_eventuallyEq ?_
      --> ⊢ lift (g k) =ᶠ[𝓝 0] fun x => 0
      filter_upwards [tendsto_norm_zero.eventually (χ0 k)] with x hx using by simp [lift, g, hx]
    --> hx : x ≠ 0
    · exact ((contDiff_const.mul ((sχ k).mul s)).contDiffAt.comp x (contDiffAt_norm ℝ hx)).div_const _
  --> x : Space;  hx : x ∉ closedBall 0 (2 * k)  ⊢ lift (g k) x = 0
  · rw [lift, gR k hk _ (by simpa using hx), zero_div]

end Pekar
end

/-! ## Step 4. For a polynomial in `exp (-h r)`, every integral is elementary -/

noncomputable section
namespace Pekar
open Numerics

/-- The power `z ^ x` of `z = exp (-h r)`. -/
def zp (x r : ℝ) : ℝ := Real.exp (-(h * x) * r)
def ev (x : ℝ) (m : ℕ) (f : ℕ → ℝ) (r : ℝ) : ℝ := ∑ k ∈ .range m, f k * zp (x + k) r
def ev3 (x : ℝ) (m : ℕ) (F : ℕ → ℕ → ℝ) (r : ℝ) : ℝ := ∑ j ∈ .range 3, r ^ j * ev x m (F j) r
def der (x : ℝ) (f : ℕ → ℝ) (k : ℕ) : ℝ := -(h * (x + k)) * f k

lemma zp_add (x y r) : zp (x + y) r = zp x r * zp y r := by simp only [zp, ← Real.exp_add]; /-> ⊢ Real.exp (-(h * (x + y)) * r) = Real.exp (-(h * x) * r + -(h * y) * r) -/ ring_nf
lemma zp_pos (x r) : 0 < zp x r := Real.exp_pos _

lemma ev_deriv (x m f r) : HasDerivAt (ev x m f) (ev x m (der x f) r) r :=
  HasDerivAt.fun_sum fun k _ => ((hasDerivAt_const_mul _).exp.const_mul (f k)).congr_deriv (by simp only [der, zp]; /-> ⊢ f k * (Real.exp (-(h * (x + ↑k)) * r) * -(h * (x + ↑k))) = -(h * (x + ↑k)) * f k * Real.exp (-(h * (x + ↑k)) * r) -/ ring)

lemma ev_shift (x) {i m m'} (f : ℕ → ℝ) (r) (le : i + m ≤ m') :
    ev x m' (fun k => if i ≤ k ∧ k - i < m then f (k - i) else 0) r = ev (x + i) m f r := by
  simp only [ev, ite_mul, zero_mul, ← Finset.sum_filter]
  --> ⊢ ∑ a ∈ Finset.range m' with i ≤ a ∧ a - i < m, f (a - i) * zp (x + ↑a) r = ∑ k ∈ Finset.range m, f k * zp (x + ↑i + ↑k) r
  rw [show (Finset.range m').filter _ = Finset.Ico i (i + m) by ext; simp; omega, Finset.sum_Ico_eq_sum_range]
  --> ⊢ ∑ k ∈ Finset.range (i + m - i), f (i + k - i) * zp (x + ↑(i + k)) r = …
  simp [add_assoc]

lemma ev_pad (x) {m m'} (f : ℕ → ℝ) (r) (le : m ≤ m') : ev x m' (fun k => if k < m then f k else 0) r = ev x m f r := by
  simpa using ev_shift x (i := 0) f r (by simpa using le)

lemma ev_conv {x y y' : ℝ} {o m m' N : ℕ} (F : ℕ → ℕ → ℝ) (r) (hx : x + o = y + y') (le : o + m + m' ≤ N) :
    ev x N (fun k => ∑ i ∈ .range m, if o + i ≤ k ∧ k - (o + i) < m' then F i (k - (o + i)) else 0) r =
      ∑ i ∈ .range m, ∑ l ∈ .range m', F i l * (zp (y + i) r * zp (y' + l) r) := by
  simp only [ev, Finset.sum_mul]
  --> ⊢ ∑ x_1 ∈ Finset.range N, ∑ i ∈ Finset.range m, (if o + i ≤ x_1 ∧ x_1 - (o + i) < m' then F i (x_1 - (o + i)) else 0) * zp (x + ↑x_1) r = …
  rw [Finset.sum_comm]
  --> ⊢ ∑ y ∈ Finset.range m, ∑ x_1 ∈ Finset.range N, (if o + y ≤ x_1 ∧ x_1 - (o + y) < m' then F y (x_1 - (o + y)) else 0) * zp (x + ↑x_1) r = …
  refine Finset.sum_congr rfl fun i hi => (ev_shift x (F i) r (by simp at hi; omega)).trans (Finset.sum_congr rfl fun l _ => ?_)
  --> i : ℕ;  hi : i ∈ Finset.range m;  l : ℕ;  x✝ : l ∈ Finset.range m'
  --> ⊢ F i l * zp (x + ↑(o + i) + ↑l) r = F i l * (zp (y + ↑i) r * zp (y' + ↑l) r)
  rw [← zp_add]; congr 2; push_cast; /-> ⊢ x + (↑o + ↑i) + ↑l = y + ↑i + (y' + ↑l) -/ linarith

lemma ev_mul' {x y y' : ℝ} {o m m' N : ℕ} (f g : ℕ → ℝ) (r) (hx : x + o = y + y') (le : o + m + m' ≤ N) :
    ev x N (fun k => ∑ i ∈ .range m, if o + i ≤ k ∧ k - (o + i) < m' then f i * g (k - (o + i)) else 0) r =
      ev y m f r * ev y' m' g r := by
  rw [ev_conv (fun i l => f i * g l) r hx le, ev, ev, Finset.sum_mul_sum]
  --> ⊢ ∑ i ∈ Finset.range m, ∑ l ∈ Finset.range m', f i * g l * (zp (y + ↑i) r * zp (y' + ↑l) r) = ∑ i ∈ Finset.range m, ∑ j ∈ Finset.range m', f i * zp (y + ↑i) r * (g j * zp (y' + ↑j) r)
  simp only [mul_mul_mul_comm]

lemma ev_mul {x y y' : ℝ} {m m' N : ℕ} (f g : ℕ → ℝ) (r) (hx : x = y + y') (le : m + m' ≤ N) :
    ev x N (fun k => ∑ i ∈ .range m, if i ≤ k ∧ k - i < m' then f i * g (k - i) else 0) r = ev y m f r * ev y' m' g r := by
  simpa using ev_mul' (x := x) (o := 0) f g r (by simpa using hx) (by simpa using le)

lemma ev_sub (x m f g r) : ev x m (fun k => f k - g k) r = ev x m f r - ev x m g r := by simp [ev, sub_mul]
lemma ev_const (x m u f r) : ev x m (fun k => u * f k) r = u * ev x m f r := by simp [ev, Finset.mul_sum, mul_assoc]
lemma ev_zero (x m r) : ev x m (fun _ => 0) r = 0 := by simp [ev]

lemma Fast.sum {m} {f : ℕ → ℝ → ℝ} (hf : ∀ k, Fast (f k)) : Fast fun r => ∑ k ∈ .range m, f k r := by
  induction m with
  --> ⊢ Fast fun r => ∑ k ∈ Finset.range 0, f k r
  | zero => exact ⟨continuous_const, by simp⟩
  --> ih : Fast fun r => ∑ k ∈ Finset.range m, f k r  ⊢ Fast fun r => ∑ k ∈ Finset.range (m + 1), f k r
  | succ m ih => simpa only [Finset.sum_range_succ] using ih.add (hf m)

/-- `f` is integrable over `r > 0`, with the integral `y`. -/
def Has (f : ℝ → ℝ) (y : ℝ) : Prop := IntegrableOn f (Ioi 0) ∧ ∫ r in Ioi 0, f r = y

lemma Has.of_eq {f g y} (H : Has f y) (eq : ∀ r, f r = g r) : Has g y := funext eq ▸ H
lemma Has.const {f y} (H : Has f y) (u : ℝ) : Has (fun r => u * f r) (u * y) :=
  ⟨H.1.const_mul u, by rw [integral_const_mul, H.2]⟩
lemma Has.sum {m} {f : ℕ → ℝ → ℝ} {y : ℕ → ℝ} (H : ∀ k, Has (f k) (y k)) :
    Has (fun r => ∑ k ∈ .range m, f k r) (∑ k ∈ .range m, y k) :=
  ⟨integrable_finsetSum _ fun k _ => (H k).1, by rw [integral_finsetSum _ fun k _ => (H k).1]; /-> ⊢ ∑ i ∈ Finset.range m, ∫ (a : ℝ) in Ioi 0, f i a = ∑ k ∈ Finset.range m, y k -/ simp only [(H _).2]⟩

section
variable (h0 : 0 < h) {x : ℝ} (x0 : 0 < x)
include h0 x0

lemma zp_fast : Fast (zp x) := ⟨by unfold zp; fun_prop, fun k => by
  --> ⊢ Tendsto (fun r => r ^ k * zp x r) atTop (𝓝 0)
  simpa only [Real.rpow_natCast, zp] using tendsto_rpow_mul_exp_neg_mul_atTop_nhds_zero k _ (mul_pos h0 x0)⟩

lemma ev_fast (m f) : Fast (ev x m f) := .sum fun _ => (zp_fast h0 (by positivity)).const _
lemma ev3_fast (m F) : Fast (ev3 x m F) := .sum fun j => (ev_fast h0 x0 _ _).pow j

lemma zp_int (j : ℕ) : Has (fun r => r ^ j * zp x r) (I j (h * x)) := by
  refine ⟨((zp_fast h0 x0).pow j).int, ?_⟩
  --> ⊢ ∫ (r : ℝ) in Ioi 0, (fun r => r ^ j * zp x r) r = I j (h * x)
  have := Real.integral_rpow_mul_exp_neg_mul_Ioi (a := j + 1) (by positivity) (mul_pos h0 x0)
  --> this : ∫ (t : ℝ) in Ioi 0, t ^ (↑j + 1 - 1) * Real.exp (-(h * x * t)) = (1 / (h * x)) ^ (↑j + 1) * Real.Gamma (↑j + 1)
  simp only [add_sub_cancel_right, Real.rpow_natCast, Real.Gamma_nat_eq_factorial] at this
  --> this : ∫ (t : ℝ) in Ioi 0, t ^ j * Real.exp (-(h * x * t)) = (1 / (h * x)) ^ (↑j + 1) * ↑j.factorial
  simp only [zp, neg_mul, this, I]
  --> ⊢ (1 / (h * x)) ^ (↑j + 1) * ↑j.factorial = ↑j.factorial / (h * x) ^ (j + 1)
  rw [← Nat.cast_add_one, Real.rpow_natCast, one_div_pow]; /-> ⊢ 1 / (h * x) ^ (j + 1) * ↑j.factorial = ↑j.factorial / (h * x) ^ (j + 1) -/ ring

lemma ev_int (j m f) : Has (fun r => r ^ j * ev x m f r) (∑ k ∈ .range m, f k * I j (h * (x + k))) :=
  (Has.sum fun k => (zp_int h0 (by positivity) j).const (f k)).of_eq fun r => by
    --> ⊢ ∑ k ∈ Finset.range m, f k * (r ^ j * zp (x + ↑k) r) = r ^ j * ev x m f r
    simp only [ev, Finset.mul_sum, mul_left_comm]

lemma ev_int2 (j m f g) : Has (fun r => r ^ j * (ev x m f r * ev x m g r))
    (∑ k ∈ .range m, ∑ l ∈ .range m, f k * g l * I j (h * (x + k) + h * (x + l))) := by
  simp only [← mul_add]
  --> ⊢ Has … (∑ x_1 ∈ Finset.range m, ∑ x_2 ∈ Finset.range m, f x_1 * g x_2 * I j (h * (x + ↑x_1 + (x + ↑x_2))))
  refine (Has.sum fun k => Has.sum fun l => (zp_int h0 (by positivity) j).const (f k * g l)).of_eq fun r => ?_
  --> r : ℝ
  --> ⊢ ∑ k ∈ Finset.range m, ∑ k_1 ∈ Finset.range m, f k * g k_1 * (r ^ j * zp (x + ↑k + (x + ↑k_1)) r) = r ^ j * (ev x m f r * ev x m g r)
  rw [ev, ev, Finset.sum_mul_sum]
  --> ⊢ … = r ^ j * ∑ i ∈ Finset.range m, ∑ j ∈ Finset.range m, f i * zp (x + ↑i) r * (g j * zp (x + ↑j) r)
  simp only [Finset.mul_sum, zp_add]
  --> ⊢ ∑ x_1 ∈ Finset.range m, ∑ x_2 ∈ Finset.range m, f x_1 * g x_2 * (r ^ j * (zp x r * zp (↑x_1) r * (zp x r * zp (↑x_2) r))) = ∑ x_1 ∈ Finset.range m, ∑ i ∈ Finset.range m, r ^ j * (f x_1 * (zp x r * zp (↑x_1) r) * (g i * (zp x r * zp (↑i) r)))
  exact Finset.sum_congr rfl fun _ _ => Finset.sum_congr rfl fun _ _ => by ring

end

lemma tail_deriv (h0 : 0 < h) (J0 : 0 < J) (m) (F : ℕ → ℕ → ℝ) (r) :
    HasDerivAt (ev3 (2 * J) m fun j k => ∑ i ∈ .range 3, F i k * tail i j k) (-ev3 (2 * J) m F r) r := by
  refine (HasDerivAt.fun_sum fun j _ => (hasDerivAt_pow j r).fun_mul (ev_deriv _ _ _ r)).congr_deriv ?_
  --> ⊢ ∑ i ∈ Finset.range 3, (↑i * r ^ (i - 1) * ev (2 * ↑J) m (fun k => ∑ i_1 ∈ Finset.range 3, F i_1 k * tail i_1 i k) r + r ^ i * ev (2 * ↑J) m (der (2 * ↑J) fun k => ∑ i_1 ∈ Finset.range 3, F i_1 k * tail i_1 i k) r) = -ev3 (2 * ↑J) m F r
  simp only [ev3, ev, Finset.sum_range_succ, Finset.sum_range_zero, zero_add, Finset.mul_sum, ← Finset.sum_add_distrib,
    ← Finset.sum_neg_distrib]
  refine Finset.sum_congr rfl fun k _ => ?_
  --> k : ℕ;  x✝ : k ∈ Finset.range m  ⊢ (long)
  have : 0 < s k := by unfold s; /-> ⊢ 0 < h * (2 * ↑J + ↑k) -/ positivity
  simp only [der, ← s.eq_1]
  norm_num [tail]; field_simp; /-> ⊢ zp (2 * ↑J + ↑k) r * (-(s k * (s k * F 0 k + F 1 k) + F 2 k * 2) + (s k * F 1 k + F 2 k * 2) * (1 + -(s k * r)) + s k * F 2 k * r * (2 + -(s k * r))) = s k ^ 2 * zp (2 * ↑J + ↑k) r * (-(F 2 k * r ^ 2) + (-(F 1 k * r) + -F 0 k)) -/ ring

/-- A one-dimensional Sobolev inequality. -/
lemma sobolev {f f' : ℝ → ℝ} {u : ℝ} (d : ∀ r, HasDerivAt f (f' r) r) (f0 : Fast f) (f1 : Fast f') (u0 : 0 < u)
    {r} (hr : 0 ≤ r) : f r ^ 2 ≤ (f 0 ^ 2 + (u * (∫ r in Ioi 0, f r ^ 2) + u⁻¹ * ∫ r in Ioi 0, f' r ^ 2)) / 2 := by
  have m (z : ℝ) (hz : z = 1 ∨ z = -1) := monotone_of_hasDerivAt_nonneg (fun r =>
    (((prim f0.sq.1 0 r).const_mul u).fun_add ((prim f1.sq.1 0 r).const_mul u⁻¹)).fun_add (((d r).fun_pow 2).const_mul z))
    fun r => (by positivity : 0 ≤ (u * f r + z * f' r) ^ 2 / u).trans_eq (by
      --> hr : 0 ≤ r✝;  z : ℝ;  hz : z = 1 ∨ z = -1
      --> ⊢ (u * f r + z * f' r) ^ 2 / u = u * f r ^ 2 + u⁻¹ * f' r ^ 2 + z * (↑2 * f r ^ (2 - 1) * f' r)
      rcases hz with rfl | rfl <;> push_cast <;> field_simp <;> ring)
  --> m : ∀ (z : ℝ), z = 1 ∨ z = -1 → Monotone fun i => ((u * ∫ (s : ℝ) in 0..i, f s ^ 2) + u⁻¹ * ∫ (s : ℝ) in 0..i, f' s ^ 2) + z * f i ^ 2
  have p := m (-1) (.inr rfl) hr
  --> p : (fun i => ((u * ∫ (s : ℝ) in 0..i, f s ^ 2) + u⁻¹ * ∫ (s : ℝ) in 0..i, f' s ^ 2) + -1 * f i ^ 2) 0 ≤ (fun i => ((u * ∫ (s : ℝ) in 0..i, f s ^ 2) + u⁻¹ * ∫ (s : ℝ) in 0..i, f' s ^ 2) + -1 * f i ^ 2) r
  have q := (m 1 (.inl rfl)).ge_of_tendsto ((((prim_lim f0.sq.int).const_mul u).add
    ((prim_lim f1.sq.int).const_mul u⁻¹)).add (f0.sq.lim.const_mul 1)) r
  --> q : ((u * ∫ (s : ℝ) in 0..r, f s ^ 2) + u⁻¹ * ∫ (s : ℝ) in 0..r, f' s ^ 2) + 1 * f r ^ 2 ≤ ((u * ∫ (s : ℝ) in Ioi 0, f s ^ 2) + u⁻¹ * ∫ (s : ℝ) in Ioi 0, f' s ^ 2) + 1 * 0
  simp only [intervalIntegral.integral_same] at p
  --> p : u * 0 + u⁻¹ * 0 + -1 * f 0 ^ 2 ≤ ((u * ∫ (s : ℝ) in 0..r, f s ^ 2) + u⁻¹ * ∫ (s : ℝ) in 0..r, f' s ^ 2) + -1 * f r ^ 2
  linarith

/-- The trial function. -/
abbrev Ψ := ev J n c
/-- Its rough reciprocal. -/
abbrev Q := ev (-J) L w

lemma envelope (h0 : 0 < h) (t0 : 0 < t) {r} (hr : 0 ≤ r) : |Ψ r * Q r - v 0| ≤ theta := by
  let f (k) := v (k + 1)
  have eq : Ψ r * Q r - v 0 = ev 1 (L + n) f r := by
    rw [mul_comm, ← show ev 0 (L + n + 1) v r = Q r * Ψ r from ev_mul w c r (by ring) (by omega), ev, Finset.sum_range_succ']
    --> ⊢ ∑ k ∈ Finset.range (L + n), v (k + 1) * zp (0 + ↑(k + 1)) r + v 0 * zp (0 + ↑0) r - v 0 = ev 1 (L + n) f r
    simp [ev, zp, f, add_comm]
  have int (g) := ((ev_int2 h0 one_pos 0 (L + n) g g).of_eq (g := fun r => ev 1 (L + n) g r ^ 2) fun r => by ring).2
  --> int : ∀ (g : ℕ → ℝ), ∫ (r : ℝ) in Ioi 0, (fun r => ev 1 (L + n) g r ^ 2) r = ∑ k ∈ Finset.range (L + n), ∑ l ∈ Finset.range (L + n), g k * g l * I 0 (h * (1 + ↑k) + h * (1 + ↑l))
  refine eq ▸ Real.abs_le_sqrt ((sobolev (ev_deriv 1 _ f) (ev_fast h0 one_pos _ _) (ev_fast h0 one_pos _ _) t0 hr).trans_eq ?_)
  --> ⊢ (ev 1 (L + n) f 0 ^ 2 + ((t * ∫ (r : ℝ) in Ioi 0, ev 1 (L + n) f r ^ 2) + t⁻¹ * ∫ (r : ℝ) in Ioi 0, ev 1 (L + n) (der 1 f) r ^ 2)) / 2 = ((∑ k ∈ Finset.range (L + n), v (k + 1)) ^ 2 + ∑ k ∈ Finset.range (L + n), ∑ l ∈ Finset.range (L + n), v (k + 1) * v (l + 1) * (t + e k * e l / t) * I 0 (e k + e l)) / 2
  rw [int, int, show ev 1 (L + n) f 0 = ∑ k ∈ .range (L + n), v (k + 1) by simp [ev, zp, f]]
  --> ⊢ (… + (t * ∑ k ∈ Finset.range (L + n), ∑ l ∈ Finset.range (L + n), f k * f l * I 0 (h * (1 + ↑k) + h * (1 + ↑l)) + t⁻¹ * ∑ k ∈ Finset.range (L + n), ∑ l ∈ Finset.range (L + n), der 1 f k * der 1 f l * I 0 (h * (1 + ↑k) + h * (1 + ↑l)))) / 2 = ((∑ k ∈ Finset.range (L + n), v (k + 1)) ^ 2 + …) / 2
  simp only [Finset.mul_sum, ← Finset.sum_add_distrib]
  --> ⊢ (… + ∑ x ∈ Finset.range (L + n), ∑ x_1 ∈ Finset.range (L + n), (t * (f x * f x_1 * I 0 (h * (1 + ↑x) + h * (1 + ↑x_1))) + t⁻¹ * (der 1 f x * der 1 f x_1 * I 0 (h * (1 + ↑x) + h * (1 + ↑x_1))))) / 2 = …
  congr 2
  --> ⊢ ∑ x ∈ Finset.range (L + n), ∑ x_1 ∈ Finset.range (L + n), (t * (f x * f x_1 * I 0 (h * (1 + ↑x) + h * (1 + ↑x_1))) + t⁻¹ * (der 1 f x * der 1 f x_1 * I 0 (h * (1 + ↑x) + h * (1 + ↑x_1)))) = ∑ k ∈ Finset.range (L + n), ∑ l ∈ Finset.range (L + n), v (k + 1) * v (l + 1) * (t + e k * e l / t) * I 0 (e k + e l)
  exact Finset.sum_congr rfl fun _ _ => Finset.sum_congr rfl fun _ _ => by simp only [der, e, f]; /-> x✝³ : ℕ;  x✝² : x✝³ ∈ Finset.range (L + n);  x✝¹ : ℕ;  x✝ : x✝¹ ∈ Finset.range (L + n)  ⊢ t * (v (x✝³ + 1) * v (x✝¹ + 1) * I 0 (h * (1 + ↑x✝³) + h * (1 + ↑x✝¹))) + t⁻¹ * (-(h * (1 + ↑x✝³)) * v (x✝³ + 1) * (-(h * (1 + ↑x✝¹)) * v (x✝¹ + 1)) * I 0 (h * (1 + ↑x✝³) + h * (1 + ↑x✝¹))) = v (x✝³ + 1) * v (x✝¹ + 1) * (t + h * (1 + ↑x✝³) * (h * (1 + ↑x✝¹)) / t) * I 0 (h * (1 + ↑x✝³) + h * (1 + ↑x✝¹)) -/ ring

theorem enclosure {lo hi : ℝ} (signs : 0 < h ∧ 0 < J ∧ 0 < t ∧ 0 < L ∧ 0 < w 0 ∧ ∀ k < L, 0 ≤ w k)
    (n0 : 0 < Numerics.norm) (env : 0 < low ∧ v 0 + theta ≤ 1)
    (hlo : lo ≤ kinetic - potential - gap) (hhi : kinetic - potential < hi) : Claim lo ∧ ¬Claim hi := by
  obtain ⟨h0, J0, t0, L0, w0, ws⟩ := signs
  --> h0 : 0 < h;  J0 : 0 < J;  t0 : 0 < t;  L0 : 0 < L;  w0 : 0 < w 0;  ws : ∀ k < L, 0 ≤ w k
  have β : impurity = beta := by norm_num [impurity, beta]
  have hβ : 0 ≤ impurity := by norm_num [impurity]
  have J1 : (0 : ℝ) < J := by positivity
  have J2 : (0 : ℝ) < 2 * J := by positivity
  have fast := ev_fast h0 J1
  --> fast : ∀ (m : ℕ) (f : ℕ → ℝ), Fast (ev (↑J) m f)
  have tot (f) : total (ev J n f) = ∑ k ∈ .range n, ∑ l ∈ .range n, f k * f l * I 2 (a k + a l) :=
    ((ev_int2 h0 J1 2 n f f).of_eq fun r => by ring).2
  have h1 : total Ψ = 1 := by
    simp only [tot, c, div_mul_div_comm, Real.mul_self_sqrt n0.le]
    --> ⊢ ∑ x ∈ Finset.range n, ∑ x_1 ∈ Finset.range n, p x * p x_1 / Numerics.norm * I 2 (a x + a x_1) = 1
    simp only [div_mul_eq_mul_div, ← Finset.sum_div]
    --> ⊢ (∑ i ∈ Finset.range n, ∑ i_1 ∈ Finset.range n, p i * p i_1 * I 2 (a i + a i_1)) / Numerics.norm = 1
    exact div_self n0.ne'
  have dens (r) : ev (2 * J) (2 * n) density r = Ψ r ^ 2 := (ev_mul c c r (two_mul _) (by omega)).trans (sq _).symm
  have out (r) : ev3 (2 * J) (2 * n) outside r = 1 - mass Ψ r := by
    have d (r) : HasDerivAt (ev3 (2 * J) (2 * n) outside) (-(r ^ 2 * Ψ r ^ 2)) r := by
      simpa [ev3, Finset.sum_range_succ, ev_zero, dens, ← outside.eq_1] using
        tail_deriv h0 J0 (2 * n) (fun j k => if j = 2 then density k else 0) r
    have d0 (r) := ((d r).fun_add (mass_deriv (fast n c).1 r)).congr_deriv (neg_add_cancel _)
    --> d0 : ∀ (r : ℝ), HasDerivAt (fun i => ev3 (2 * ↑J) (2 * n) outside i + mass (ev (↑J) n c) i) 0 r
    have := tendsto_nhds_unique ((ev3_fast h0 J2 (2 * n) outside).lim.add (mass_lim (fast n c)))
      (tendsto_const_nhds.congr (is_const_of_deriv_eq_zero (fun r => (d0 r).differentiableAt) (fun r => (d0 r).deriv) r))
    --> this : 0 + total (ev (↑J) n c) = ev3 (2 * ↑J) (2 * n) outside r + mass (ev (↑J) n c) r
    linarith
  have hM : M = 2 * J + 4 * n := M.eq_1
  have frc (r) : ev3 (2 * J) M force r = (impurity + 2 * mass Ψ r) * Ψ r ^ 2 := by
    have F (j : ℕ) : ev (2 * J) M (force j) r = ev (2 * J) M (fun k => if j = 0 ∧ k < 2 * n then (beta + 2) * density k else 0) r -
        2 * (Ψ r ^ 2 * ev (2 * J) (2 * n) (outside j) r) := by
      unfold force
      --> ⊢ ev (2 * ↑J) M (fun k => (if j = 0 ∧ k < 2 * n then (beta + 2) * density k else 0) - 2 * ∑ i ∈ Finset.range (2 * n), if 2 * J + i ≤ k ∧ k - (2 * J + i) < 2 * n then density i * outside j (k - (2 * J + i)) else 0) r = …
      rw [ev_sub, ev_const, ev_mul' (y := 2 * J) (y' := 2 * J) density (outside j) r (by push_cast; rfl) (by omega), dens]
    have o := out r
    --> o : ev3 (2 * ↑J) (2 * n) outside r = 1 - mass Ψ r
    simp [ev3, Finset.sum_range_succ, F, ev_zero, ev_pad _ _ _ (show 2 * n ≤ M by omega), ev_const, dens, β] at o ⊢
    --> o : ev (2 * ↑J) (2 * n) (outside 0) r + r * ev (2 * ↑J) (2 * n) (outside 1) r + r ^ 2 * ev (2 * ↑J) (2 * n) (outside 2) r = 1 - mass Ψ r
    --> ⊢ (beta + 2) * Ψ r ^ 2 - 2 * (Ψ r ^ 2 * ev (2 * ↑J) (2 * n) (outside 0) r) + -(r * (2 * (Ψ r ^ 2 * ev (2 * ↑J) (2 * n) (outside 1) r))) + -(r ^ 2 * (2 * (Ψ r ^ 2 * ev (2 * ↑J) (2 * n) (outside 2) r))) = (beta + 2 * mass Ψ r) * Ψ r ^ 2
    linear_combination -2 * Ψ r ^ 2 * o
  have R (r) : ev3 (2 * J) M res r = residual (ev3 (2 * J) M pressure) Ψ (ev J n (der J c)) (ev J n (der J (der J c))) r := by
    have B : ev (2 * J) M bend r = ev J n (der J c) r ^ 2 - Ψ r * ev J n (der J (der J c)) r := by
      have := ev_conv (x := 2 * J) (y := J) (y' := J) (o := 0) (m := n) (m' := n) (N := M)
        (fun i l => c i * c l * a l * (a i - a l)) r (by push_cast; ring) (by omega)
      --> this : ev (2 * ↑J) M (fun k => ∑ i ∈ Finset.range n, if 0 + i ≤ k ∧ k - (0 + i) < n then c i * c (k - (0 + i)) * a (k - (0 + i)) * (a i - a (k - (0 + i))) else 0) r = ∑ i ∈ Finset.range n, ∑ l ∈ Finset.range n, c i * c l * a l * (a i - a l) * (zp (↑J + ↑i) r * zp (↑J + ↑l) r)
      simp only [zero_add] at this
      --> this : ev (2 * ↑J) M (fun k => ∑ x ∈ Finset.range n, if x ≤ k ∧ k - x < n then c x * c (k - x) * a (k - x) * (a x - a (k - x)) else 0) r = …
      refine this.trans ?_
      --> ⊢ ∑ i ∈ Finset.range n, ∑ l ∈ Finset.range n, c i * c l * a l * (a i - a l) * (zp (↑J + ↑i) r * zp (↑J + ↑l) r) = …
      simp only [ev, sq, Finset.sum_mul_sum, ← Finset.sum_sub_distrib]
      --> ⊢ … = ∑ x ∈ Finset.range n, ∑ x_1 ∈ Finset.range n, (der (↑J) c x * zp (↑J + ↑x) r * (der (↑J) c x_1 * zp (↑J + ↑x_1) r) - c x * zp (↑J + ↑x) r * (der (↑J) (der (↑J) c) x_1 * zp (↑J + ↑x_1) r))
      exact Finset.sum_congr rfl fun _ _ => Finset.sum_congr rfl fun _ _ => by simp only [der, a]; /-> x✝³ : ℕ;  x✝² : x✝³ ∈ Finset.range n;  x✝¹ : ℕ;  x✝ : x✝¹ ∈ Finset.range n  ⊢ c x✝³ * c x✝¹ * (h * (↑J + ↑x✝¹)) * (h * (↑J + ↑x✝³) - h * (↑J + ↑x✝¹)) * (zp (↑J + ↑x✝³) r * zp (↑J + ↑x✝¹) r) = -(h * (↑J + ↑x✝³)) * c x✝³ * zp (↑J + ↑x✝³) r * (-(h * (↑J + ↑x✝¹)) * c x✝¹ * zp (↑J + ↑x✝¹) r) - c x✝³ * zp (↑J + ↑x✝³) r * (-(h * (↑J + ↑x✝¹)) * (-(h * (↑J + ↑x✝¹)) * c x✝¹) * zp (↑J + ↑x✝¹) r) -/ ring
    unfold res
    --> ⊢ ev3 (2 * ↑J) M (fun j k => (pressure j k - if j = 0 ∧ k < 2 * n then density k else 0) - if j = 2 then bend k else 0) r = …
    simp [ev3, Finset.sum_range_succ, ev_sub, ev_zero, ev_pad _ _ _ (show 2 * n ≤ M by omega), dens, B, residual]; /-> ⊢ ev (2 * ↑J) M (pressure 0) r - Ψ r ^ 2 + r * ev (2 * ↑J) M (pressure 1) r + r ^ 2 * (ev (2 * ↑J) M (pressure 2) r - (ev (↑J) n (der (↑J) c) r ^ 2 - Ψ r * ev (↑J) n (der (↑J) (der (↑J) c)) r)) = ev (2 * ↑J) M (pressure 0) r + r * ev (2 * ↑J) M (pressure 1) r + r ^ 2 * ev (2 * ↑J) M (pressure 2) r - Ψ r ^ 2 - r ^ 2 * (ev (↑J) n (der (↑J) c) r ^ 2 - Ψ r * ev (↑J) n (der (↑J) (der (↑J) c)) r) -/ ring
  have qR (r) : ev3 J (L + M) qres r = Q r * ev3 (2 * J) M res r := by
    have F (j : ℕ) : ev J (L + M) (qres j) r = Q r * ev (2 * J) M (res j) r := ev_mul w (res j) r (by ring) le_rfl
    simp only [ev3, F, Finset.mul_sum, mul_left_comm]
  simp only [R] at qR
  --> qR : ∀ (r : ℝ), ev3 (↑J) (L + M) qres r = Q r * residual (ev3 (2 * ↑J) M pressure) Ψ (ev (↑J) n (der (↑J) c)) (ev (↑J) n (der (↑J) (der (↑J) c))) r
  have E : En Ψ = kinetic - potential := by
    rw [En, show deriv Ψ = _ from funext fun r => (ev_deriv _ _ _ r).deriv, tot]
    --> ⊢ ∑ k ∈ Finset.range n, ∑ l ∈ Finset.range n, der (↑J) c k * der (↑J) c l * I 2 (a k + a l) - pot Ψ = kinetic - potential
    congr 1
    --> ⊢ ∑ k ∈ Finset.range n, ∑ l ∈ Finset.range n, der (↑J) c k * der (↑J) c l * I 2 (a k + a l) = kinetic
    · exact Finset.sum_congr rfl fun _ _ => Finset.sum_congr rfl fun _ _ => by simp only [der, a]; /-> x✝³ : ℕ;  x✝² : x✝³ ∈ Finset.range n;  x✝¹ : ℕ;  x✝ : x✝¹ ∈ Finset.range n  ⊢ -(h * (↑J + ↑x✝³)) * c x✝³ * (-(h * (↑J + ↑x✝¹)) * c x✝¹) * I 2 (h * (↑J + ↑x✝³) + h * (↑J + ↑x✝¹)) = h * (↑J + ↑x✝³) * c x✝³ * (h * (↑J + ↑x✝¹) * c x✝¹) * I 2 (h * (↑J + ↑x✝³) + h * (↑J + ↑x✝¹)) -/ ring
    --> ⊢ pot Ψ = potential
    · refine ((Has.sum (m := 3) fun j => ev_int h0 J2 (j + 1) M (force j)).of_eq fun r => ?_).2
      --> r : ℝ
      --> ⊢ ∑ k ∈ Finset.range 3, r ^ (k + 1) * ev (2 * ↑J) M (force k) r = r * ((impurity + 2 * mass Ψ r) * Ψ r ^ 2)
      rw [← frc]; /-> ⊢ ∑ k ∈ Finset.range 3, r ^ (k + 1) * ev (2 * ↑J) M (force k) r = r * ev3 (2 * ↑J) M force r -/ simp only [ev3, Finset.mul_sum, pow_succ', mul_assoc]
  have fq (f) : Fast fun r => ev (-J) L f r * Ψ r ^ 2 :=
    (fast _ _).of_eq fun r => dens r ▸ ev_mul (x := J) (y := -J) (y' := 2 * J) (m := L) (m' := 2 * n) f density r (by ring) le_rfl
  have wz (r k) (hk : k ∈ Finset.range L) : 0 ≤ w k * zp (-J + k) r := mul_nonneg (ws k (Finset.mem_range.1 hk)) (zp_pos _ _).le
  have C := lower_bound hβ (P := ev3 (2 * J) M pressure) (ev_deriv J n c) (ev_deriv _ _ _) (fast _ _) (fast _ _) (fast _ _).1 h1
    (fun r => frc r ▸ tail_deriv h0 J0 M force r) (ev3_fast h0 J2 _ _) (ev_deriv (-J) L w) (ev_deriv _ _ _)
    (fun r => Finset.sum_pos' (wz r) ⟨0, Finset.mem_range.2 L0, mul_pos w0 (zp_pos _ _)⟩)
    (fun r => Finset.sum_sq_le_sum_mul_sum_of_sq_le_mul _ (wz r)
      (fun k hk => (mul_nonneg (sq_nonneg (h * (-J + k))) (wz r k hk)).trans_eq (by simp only [der]; /-> r : ℝ;  k : ℕ;  hk : k ∈ Finset.range L  ⊢ (h * (-↑J + ↑k)) ^ 2 * (w k * zp (-↑J + ↑k) r) = -(h * (-↑J + ↑k)) * (-(h * (-↑J + ↑k)) * w k) * zp (-↑J + ↑k) r -/ ring))
      fun k _ => le_of_eq (by simp only [der]; /-> r : ℝ;  k : ℕ;  x✝ : k ∈ Finset.range L  ⊢ (-(h * (-↑J + ↑k)) * w k * zp (-↑J + ↑k) r) ^ 2 = w k * zp (-↑J + ↑k) r * (-(h * (-↑J + ↑k)) * (-(h * (-↑J + ↑k)) * w k) * zp (-↑J + ↑k) r) -/ ring))
    env.1 (fun r hr => by
      --> r : ℝ;  hr : r > 0  ⊢ ev (↑J) n c r * ev (-↑J) L w r ∈ Icc low 1
      have := abs_le.1 (envelope h0 t0 hr.le)
      --> this : -theta ≤ Ψ r * Q r - v 0 ∧ Ψ r * Q r - v 0 ≤ theta
      exact ⟨by rw [low]; linarith [this.1], by linarith [this.2, env.2]⟩)
    (fq _) (fq _) ((ev3_fast h0 J1 _ _).of_eq qR)
  --> C : Claim (En (ev (↑J) n c) - (∫ (r : ℝ) in Ioi 0, (ev (-↑J) L w r * residual (ev3 (2 * ↑J) M pressure) (ev (↑J) n c) (ev (↑J) n (der (↑J) c)) (ev (↑J) n (der (↑J) (der (↑J) c))) r) ^ 2) / (2 * low ^ 4))
  have G : (∫ r in Ioi 0, ev3 J (L + M) qres r ^ 2) / (2 * low ^ 4) = gap := by
    unfold gap; congr 1
    --> ⊢ ∫ (r : ℝ) in Ioi 0, ev3 (↑J) (L + M) qres r ^ 2 = ∑ i ∈ Finset.range 3, ∑ j ∈ Finset.range 3, ∑ k ∈ Finset.range (L + M), ∑ l ∈ Finset.range (L + M), qres i k * qres j l * I (i + j) (a k + a l)
    refine ((Has.sum (m := 3) fun i => Has.sum (m := 3) fun j => ev_int2 h0 J1 (i + j) (L + M) (qres i) (qres j)).of_eq fun r => ?_).2
    --> r : ℝ
    --> ⊢ ∑ k ∈ Finset.range 3, ∑ k_1 ∈ Finset.range 3, r ^ (k + k_1) * (ev (↑J) (L + M) (qres k) r * ev (↑J) (L + M) (qres k_1) r) = ev3 (↑J) (L + M) qres r ^ 2
    rw [sq, ev3, Finset.sum_mul_sum]
    --> ⊢ … = ∑ i ∈ Finset.range 3, ∑ j ∈ Finset.range 3, r ^ i * ev (↑J) (L + M) (qres i) r * (r ^ j * ev (↑J) (L + M) (qres j) r)
    exact Finset.sum_congr rfl fun _ _ => Finset.sum_congr rfl fun _ _ => by ring
  simp only [← qR, G, E] at C
  --> C : Claim (kinetic - potential - gap)
  exact ⟨fun ψ p q r => hlo.trans (C ψ p q r), fun H => hhi.not_ge (E ▸
    upper_bound hβ (ψ := Ψ) (by unfold Ψ ev zp; fun_prop) (ev_deriv _ _ _) (fast _ _) (fast _ _) h1 H)⟩

end Pekar
end


theorem main : Facts → Claim (-0.2028376623258146076844502424364996229958) ∧ ¬Claim (-0.2028376623258146076844502424364996209479) :=
  fun ⟨signs, norm, envelope, lower, upper, _⟩ => Pekar.enclosure signs norm envelope lower upper
```
